# Energy of the cluster Li₃H₃ in a distorted geometry: bounds proved in Lean

## Problem

I want rigorous lower and upper bounds on the ground-state energy of the cluster Li₃H₃ in a distorted geometry, in hartree. It has 12 electrons, whose total spin is free. The Hamiltonian is the nonrelativistic Coulomb one, with fixed point nuclei, and the energy includes their repulsion. The Lean file below gives their positions in bohr.

## Result

The exact value is between -45.4692 and -24.0068. The bounds differ by 47% of the size of the lower one.

## The claim in Lean 4

```lean
import Mathlib

open MeasureTheory

abbrev Space := EuclideanSpace ℝ (Fin 3)

/-- `N` quantum particles: their masses, their potential energy, and a condition on their wave function. -/
structure Particles (N : ℕ) where
  mass : Fin N → ℝ
  potential : (Fin N → Space) → ℝ
  Allowed : ((Fin N → Space) → ℝ) → Prop

def Particles.IsState {N : ℕ} (S : Particles N) (ψ : (Fin N → Space) → ℝ) : Prop :=
  ContDiff ℝ (⊤ : ℕ∞) ψ ∧ HasCompactSupport ψ ∧ S.Allowed ψ ∧ ∫ x, ψ x ^ 2 = 1

noncomputable def kinetic {N : ℕ} (mass : Fin N → ℝ) (ψ : (Fin N → Space) → ℝ)
    (x : Fin N → Space) : ℝ :=
  ∑ i, ∑ k, fderiv ℝ ψ x (Pi.single i (EuclideanSpace.single k 1)) ^ 2 / (2 * mass i)

noncomputable def Particles.energy {N : ℕ} (S : Particles N) (ψ : (Fin N → Space) → ℝ) : ℝ :=
  ∫ x, (kinetic S.mass ψ x + S.potential x * ψ x ^ 2)

noncomputable def Particles.groundEnergy {N : ℕ} (S : Particles N) : ℝ :=
  sInf (S.energy '' {ψ | S.IsState ψ})

/-- The Pauli principle for electrons, of which the first `up` have spin up and the rest spin down. -/
def Pauli {N : ℕ} (up : ℕ) (ψ : (Fin N → Space) → ℝ) : Prop :=
  ∀ i j : Fin N, i ≠ j → (i.val < up ↔ j.val < up) → ∀ x, ψ (x ∘ Equiv.swap i j) = -ψ x

/-- The Coulomb energy of electrons at `x`, among nuclei given as (charge, position). -/
noncomputable def coulomb {N : ℕ} (nuclei : List (ℝ × Space)) (x : Fin N → Space) : ℝ :=
  ∑ i, ((∑ j ∈ Finset.Iio i, 1 / ‖x i - x j‖) - (nuclei.map fun n => n.1 / ‖x i - n.2‖).sum)

/-- The Coulomb repulsion of the nuclei, with each pair counted once. -/
noncomputable def nuclearRepulsion : List (ℝ × Space) → ℝ
  | [] => 0
  | n :: rest => (rest.map fun m => n.1 * m.1 / ‖n.2 - m.2‖).sum + nuclearRepulsion rest

/-- `N` electrons, `up` of them with spin up, among fixed nuclei. -/
noncomputable def molecule (N up : ℕ) (nuclei : List (ℝ × Space)) : Particles N where
  mass _ := 1
  potential x := coulomb nuclei x + nuclearRepulsion nuclei
  Allowed := Pauli up

/-- The same particles, with a further condition on their wave function. -/
def Particles.restrict {N : ℕ} (S : Particles N) (P : ((Fin N → Space) → ℝ) → Prop) : Particles N :=
  { S with Allowed := fun ψ => S.Allowed ψ ∧ P ψ }

/-- The same particles, with `V` added to their potential energy. -/
def Particles.perturb {N : ℕ} (S : Particles N) (V : (Fin N → Space) → ℝ) : Particles N :=
  { S with potential := fun x => S.potential x + V x }

/-- The energy levels, by the min-max principle. They are counted from 0, with multiplicity. -/
noncomputable def Particles.level {N : ℕ} (S : Particles N) (k : ℕ) : ℝ :=
  sInf {E | ∃ ψ : Fin (k + 1) → (Fin N → Space) → ℝ, ∀ c : Fin (k + 1) → ℝ, ∑ a, c a ^ 2 = 1 →
    S.IsState (∑ a, c a • ψ a) ∧ S.energy (∑ a, c a • ψ a) ≤ E}

noncomputable def mean {N : ℕ} (f ψ : (Fin N → Space) → ℝ) : ℝ :=
  ∫ x, f x * ψ x ^ 2

/-- The value of `A` in the ground state, or its least value if there are several: the lower limit of
`A ψ` as the energy of `ψ` tends to the lowest. -/
noncomputable def Particles.groundValue {N : ℕ} (S : Particles N) (A : ((Fin N → Space) → ℝ) → ℝ) : ℝ :=
  sSup {a | ∃ ε > 0, ∀ ψ, S.IsState ψ → S.energy ψ ≤ S.groundEnergy + ε → a ≤ A ψ}

noncomputable def nuclei : List (ℝ × Space) :=
  [(3, !₂[2.209, -1.043, -0.266]), (3, !₂[-0.002, 2.922, 3.861]), (3, !₂[-1.925, -2.156, 1.34]),
   (1, !₂[-1.284, 1.74, -6.76]), (1, !₂[-0.255, 2.804, -6.77]), (1, !₂[0.692, -3.714, -1.273])]

noncomputable def quantity : ℝ :=
  (molecule 12 6 nuclei).groundEnergy

def Claim (bound : ℝ) : Prop :=
  bound ≤ quantity
```

## Numerical facts

These assertions were checked in ball arithmetic. The proof assumes them, as the proposition `Facts` about exact real numbers, with their definitions in the namespace `Numerics`. A body of `...` stands for an array in the certificate.

```python
mu=-2.8916125
def XX(A:Nat,k:Nat)->Real:
 return ((2.209 if k==0 else -1.043 if k==1 else -0.266) if A==0 else (-0.002 if k==0 else 2.922 if k==1 else 3.861) if A==1 else (-1.925 if k==0 else -2.156 if k==1 else 1.34) if A==2 else (-1.284 if k==0 else 1.74 if k==1 else -6.76) if A==3 else (-0.255 if k==0 else 2.804 if k==1 else -6.77) if A==4 else (0.692 if k==0 else -3.714 if k==1 else -1.273))
def ZZ(A:Nat)->Real:
 return 3 if A<3 else 1
def gc(A:Nat)->Real: ...
def ga(A:Nat)->Real: ...
def gb(A:Nat)->Real: ...
def gm(A:Nat)->Real: ...
def tt(k:Nat)->Real: ...
def ff(A:Nat,k:Nat,j:Nat)->Real: ...
def mm(j:Nat)->Real: ...
def al(p:Nat)->Real: ...
def ce(p:Nat,k:Nat)->Real: ...
def dd(i:Nat,p:Nat)->Real: ...
@table(6,6)
def RR(A:Nat,B:Nat)->Real:
 return 0 if A==B else sqrt(sum((XX(A,k)-XX(B,k))**2 for k in range(3)))
def gg(A:Nat,x:Real)->Real:
 return gc(A)*exp(-(ga(A)*x+gb(A)*x**4))
def ll(A:Nat,k:Nat,B:Nat)->Real:
 return max(tt(k),RR(A,B)-tt(k+1)) if k<1000 else tt(k)
def own(A:Nat,k:Nat)->Real:
 return (0 if k==0 else min((gg(A,tt(k+1))-ZZ(A))/tt(k),(gg(A,tt(k+1))-ZZ(A))/tt(k+1)))-(ga(A)+4*gb(A)*tt(k+1)**3)*gg(A,tt(k))/2
def far(A:Nat,x:Real)->Real:
 return -(ZZ(A)/x)-(ga(A)+4*gb(A)*max(x,gm(A))**3)*gg(A,x)/2
def uu(A:Nat,k:Nat)->Real:
 return sum((own(A,k) if B==A and k<1000 else far(B,ll(A,k,B))) for B in range(6))-sum(gg(B,ll(A,k,B)) for B in range(6))**2/2
def fe(A:Nat,k:Nat,j:Nat)->Real:
 return ff(A,k,j) if k<1000 else 0
assert all(0<gc(A) and 0<ga(A) and 0<gb(A) and 0<gm(A) and 3<=4*gb(A)*gm(A)**4 and ZZ(A)<=gg(A,tt(1)) for A in range(6))
assert tt(0)==0 and all(k==0 or 0<tt(k) for k in range(1001))
assert all((B==A and k<1000) or 0<ll(A,k,B) for A in range(6) for k in range(1001) for B in range(6))
assert all(sum(ff(A,k,j)*ff(B,l,j) for j in range(70))<=1/(tt(k+1)+tt(l+1)+RR(A,B)) for k in range(1000) for l in range(1000) for A in range(6) for B in range(6))
assert all(mu<=uu(A,k)+sum(mm(j)*fe(A,k,j)-fe(A,k,j)**2/2 for j in range(70)) for A in range(6) for k in range(1001))
nr=sum(ZZ(A)*ZZ(B)/RR(B,A) for A in range(6) for B in range(A))
low=12*(mu)-sum(mm(j)**2/2 for j in range(70))+nr
assert all(0<al(p) for p in range(34))
def ds(p:Nat,q:Nat)->Real:
 return sum((ce(p,k)-ce(q,k))**2 for k in range(3))
@table(34,34,3)
def pc(p:Nat,q:Nat,k:Nat)->Real:
 return (al(p)*ce(p,k)+al(q)*ce(q,k))/(al(p)+al(q))
@table(34,34)
def SS(p:Nat,q:Nat)->Real:
 return exp(-(al(p)*al(q)/(al(p)+al(q)))*ds(p,q))*sqrt(pi/(al(p)+al(q)))**3
def EE(x:Real,y:Real)->Real:
 return 2/sqrt(pi)*(x*boys(0,x**2*y))
def TT(p:Nat,q:Nat,k:Nat)->Real:
 return 4*al(p)*al(q)*SS(p,q)*(1/(2*(al(p)+al(q)))+(pc(p,q,k)-ce(p,k))*(pc(p,q,k)-ce(q,k)))
def VV(p:Nat,q:Nat,A:Nat)->Real:
 return SS(p,q)*EE(sqrt(al(p)+al(q)),sum((pc(p,q,k)-XX(A,k))**2 for k in range(3)))
def vv(x:Real,y:Real)->Real:
 return sqrt(x)*y/sqrt(x+y**2)
@table(34,34,34,34)
def WW(p:Nat,q:Nat,r:Nat,s:Nat)->Real:
 return SS(p,q)*SS(r,s)*EE(vv(al(p)+al(q),sqrt(al(r)+al(s))),sum((pc(p,q,k)-pc(r,s,k))**2 for k in range(3)))
@table(6,34)
def GS(i:Nat,r:Nat)->Real:
 return dd(i,r)-sum((sum(dd(i,p)*GS(j,q)*SS(p,q) for p in range(34) for q in range(34))/sum(GS(j,p)*GS(j,q)*SS(p,q) for p in range(34) for q in range(34))*GS(j,r) if j<i else 0) for j in range(6))
@table(6)
def NN(i:Nat)->Real:
 return sum(GS(i,p)*GS(i,q)*SS(p,q) for p in range(34) for q in range(34))
assert all(0<NN(i) for i in range(6))
@table(6,34)
def CC(i:Nat,p:Nat)->Real:
 return GS(i,p)/sqrt(NN(i))
def JJ(a:Nat,b:Nat,c:Nat,d:Nat)->Real:
 return sum(CC(a,p)*CC(b,q)*sum(CC(c,r)*CC(d,s)*WW(p,q,r,s) for r in range(34) for s in range(34)) for p in range(34) for q in range(34))
def T1(a:Nat,b:Nat,k:Nat)->Real:
 return sum(CC(a,p)*CC(b,q)*TT(p,q,k) for p in range(34) for q in range(34))
def V1(a:Nat,b:Nat,A:Nat)->Real:
 return sum(CC(a,p)*CC(b,q)*VV(p,q,A) for p in range(34) for q in range(34))
def PP(a:Nat,b:Nat)->Real:
 return 0 if a==b else JJ(a%6,a%6,b%6,b%6)-(JJ(a%6,b%6,b%6,a%6) if a//6==b//6 else 0)
upp=sum(sum(T1(a%6,a%6,k) for k in range(3))/2+sum(PP(a,b) for b in range(12))/2-sum(ZZ(A)*V1(a%6,a%6,A) for A in range(6)) for a in range(12))+nr
assert -45.4692<=show(low) and show(upp)<-24.0068
```

The certificate's arrays, by value or by size: al: 34; ce: 34 × 3; dd: 6 × 34; gc = [3.1421117961411835, 3.036029372247885, 3.0672381980819527, 1.0263748223511269, 1.030742164477631, 1.0166440406187822]; ga: 6; gb: 6; gm = [1.156715765612756, 2.8505139960021855, 1.508805299734963, 8.829333072192368, 8.829333072192368, 0.7973983710553412]; tt: 1001; ff: 6 × 1000 × 70; mm: 70.

The calls to `show` printed:

```text
[-45.46913347556359487739257 +/- 2.54e-24]
[-24.00685245794815829011612 +/- 1.22e-24]
```

## Proof

Comments that start with `-->` or `/->` are Lean's own output: what is new in the first goal and its hypotheses before the next tactic, apart from very long entries. In them, … is a subterm that hasn't changed since that goal or hypothesis was last shown.

```lean
noncomputable section
open Real Finset Numerics Filter Topology MeasureTheory
abbrev Cf := Fin 12 → Space
section
variable {α β:Type} [MeasureSpace α] [MeasureSpace β] {f g:α→ℝ} {a b:ℝ}
structure HI (f:α→ℝ) (a:ℝ):Prop where
 i : Integrable f
 e : ∫ x,f x=a
lemma HI.c (h:HI f a) (e:∀x,g x=f x) (v:b=a):HI g b := by rwa [funext e,v]
lemma HI.mul (h:HI f a) (c:ℝ):HI (fun x=>c*f x) (c*a) := ⟨h.i.const_mul c,by rw [integral_const_mul,h.e]⟩
lemma HI.div (h:HI f a) (c:ℝ):HI (fun x=>f x/c) (a/c) := ⟨h.i.div_const c,by rw [integral_div,h.e]⟩
lemma HI.add (h:HI f a) (k:HI g b):HI (fun x=>f x+g x) (a+b) := ⟨h.i.add k.i,by rw [integral_add h.i k.i,h.e,k.e]⟩
lemma HI.sub (h:HI f a) (k:HI g b):HI (fun x=>f x-g x) (a-b) := ⟨h.i.sub k.i,by rw [integral_sub h.i k.i,h.e,k.e]⟩
lemma hS {ι:Type} (s:Finset ι) {f:ι→α→ℝ} {a:ι→ℝ} (h:∀i∈s,HI (f i) (a i)):HI (fun x=>∑i∈s,f i x) (∑i∈s,a i) := …  -- left out, as it's much like another proof
lemma hU {ι:Type} [Fintype ι] {f:ι→α→ℝ} {a:ι→ℝ} (h:∀i,HI (f i) (a i)):HI (fun x=>∑i,f i x) (∑i,a i) := hS _ fun i _=>h i
lemma hP [SigmaFinite (volume:Measure α)] {n} {f:Fin n→α→ℝ} {a:Fin n→ℝ} (h:∀i,HI (f i) (a i)):HI (fun x:Fin n→α=>∏i,f i (x i)) (∏i,a i) := …  -- left out, as it's much like another proof
lemma HI.mp (h:HI f a) {e:β→α} (m:MeasurePreserving e):HI (fun x=>f (e x)) a := …  -- left out, as it's much like another proof
end
def kr (x y:Space):ℝ := 1/‖x-y‖
def G (p:ℝ) (P x:Space) := exp (-p*‖x-P‖^2)
lemma nsq (x y:Space):‖x-y‖^2=∑k,(x k-y k)^2 := by simp [EuclideanSpace.norm_sq_eq]
lemma Gp (p P x):G p P x=∏k,exp (-p*(x k-P k)^2) := by rw [G,nsq,mul_sum,exp_sum]
lemma h3 {f:Fin 3→ℝ→ℝ} {a:Fin 3→ℝ} (h:∀i,HI (f i) (a i)) (P:Space):HI (fun x:Space=>∏i,f i (x i-P i)) (∏i,a i) :=
 ((hP h).mp (PiLp.volume_preserving_ofLp _)).mp (measurePreserving_sub_right volume P)
lemma g0 {p:ℝ} (h:0<p):HI (fun x:ℝ=>exp (-p*x^2)) √(π/p) := ⟨integrable_exp_neg_mul_sq h,integral_gaussian p⟩
lemma G0 {p} (h:0<p) (P):HI (G p P) (√(π/p)^3) := (h3 (fun _=>g0 h) P).c (Gp p P) (by rw [Fin.prod_const])
lemma g2 {p:ℝ} (h:0<p) (a b:ℝ):HI (fun x:ℝ=>(x+a)*(x+b)*exp (-p*x^2)) ((1/(2*p)+a*b)*√(π/p)) := …  -- left out, as it's proved elsewhere
lemma G2 {p} (h:0<p) (P:Space) (k) (a b:ℝ):HI (fun x:Space=>(x k-a)*(x k-b)*G p P x) ((1/(2*p)+(P k-a)*(P k-b))*√(π/p)^3) := …  -- left out, as it's much like another proof
def mid (p q:ℝ) (P Q:Space):Space := (p+q)⁻¹•(p•P+q•Q)
lemma GG {p q} (h:0<p+q) (P Q x):G p P x*G q Q x=G (p*q/(p+q)) Q P*G (p+q) (mid p q P Q) x := by
 simp only [G,←exp_add,nsq];congr 1;simp [mid,Fin.sum_univ_three];field_simp;ring
def Ef (a:ℝ) (P x:Space) := 2/√π*∫t in (0:ℝ)..a,G (t^2) P x
@[fun_prop] lemma Gc {α:Type} [TopologicalSpace α] {f:α→ℝ} {g:α→Space} (P) (h:Continuous f) (k:Continuous g):Continuous fun x=>G (f x) P (g x) := by unfold G;/-> ⊢ Continuous[inst✝, _] fun x => rexp (-f x * ‖g x - P‖ ^ 2) -/ fun_prop
lemma Gn (p P x):0≤G p P x := (exp_pos _).le
lemma G1 {p} (h:0≤p) (P x):‖G p P x‖≤1 := by simp [G];positivity
lemma EfE (a P x):Ef a P x=EE a (‖x-P‖^2) := by
 have:=intervalIntegral.smul_integral_comp_mul_left (a:=0) (b:=1) (fun t=>G (t^2) P x) a
 --> this : a • ∫ (x_1 : ℝ) in 0..1, G ((a * x_1) ^ 2) P x = ∫ (x_1 : ℝ) in a * 0..a * 1, G (x_1 ^ 2) P x
 simp only [mul_zero,mul_one,smul_eq_mul] at this
 --> this : a * ∫ (x_1 : ℝ) in 0..1, G ((a * x_1) ^ 2) P x = ∫ (x_1 : ℝ) in 0..a, G (x_1 ^ 2) P x
 rw [Ef,←this,EE,boys];congr 3;ext t;simp [G];/-> t : ℝ  ⊢ (a * t) ^ 2 * ‖x - P‖ ^ 2 = a ^ 2 * ‖x - P‖ ^ 2 * t ^ 2 -/ ring
lemma GE {p a} (h:0<p) (ha:0≤a) (P C):HI (fun x=>G p P x*Ef a C x) (√(π/p)^3*Ef (vv p a) C P) := by
 have I:Integrable (Function.uncurry fun x t=>G p P x*G (t^2) C x) (volume.prod (volume.restrict (Set.Ioc 0 a))) :=
  ((G0 h P).i.comp_fst _).mul_bdd (Continuous.aestronglyMeasurable (by fun_prop)) (.of_forall fun z=>G1 (sq_nonneg z.2) C z.1)
 have d (t:ℝ):HasDerivAt (vv p) ((√p/√(p+t^2))^3) t := by
  have q:0<p+t^2 := by positivity
  refine (((hasDerivAt_id' t).const_mul √p).div (((hasDerivAt_pow 2 t).const_add p).sqrt q.ne') (by positivity)).congr_deriv ?_
  --> ⊢ (√p * 1 * √(p + t ^ 2) - √p * t * (↑2 * t ^ (2 - 1) / (2 * √(p + t ^ 2)))) / √(p + t ^ 2) ^ 2 = (√p / √(p + t ^ 2)) ^ 3
  norm_num;field_simp;rw [sq_sqrt q.le,sq_sqrt h.le];/-> ⊢ p + t ^ 2 - t ^ 2 = p -/ ring
 have s:=intervalIntegral.integral_comp_mul_deriv (a:=0) (b:=a) (g:=fun t=>G (t^2) C P) (fun t _=>d t) (Continuous.continuousOn (by fun_prop (disch:=intros;positivity))) (by fun_prop)
 --> s : ∫ (x : ℝ) in 0..a, ((fun t => G (t ^ 2) C P) ∘ vv p) x * (√p / √(p + x ^ 2)) ^ 3 = ∫ (x : ℝ) in vv p 0..vv p a, G (x ^ 2) C P
 rw [show vv p 0=0 by simp [vv]] at s
 --> s : … = ∫ (x : ℝ) in 0..vv p a, G (x ^ 2) C P
 refine ((HI.mk I.integral_prod_left (integral_integral_swap I)).mul (2/√π)).c (fun x=>?_) ?_
 --> x : Space
 --> ⊢ G p P x * Ef a C x = 2 / √π * ∫ (y : ℝ) in Set.Ioc 0 a, Function.uncurry (fun x t => G p P x * G (t ^ 2) C x) (x, y)
 · simp only [Ef,Function.uncurry,intervalIntegral.integral_of_le ha,integral_const_mul];/-> ⊢ G p P x * (2 / √π * ∫ (t : ℝ) in Set.Ioc 0 a, G (t ^ 2) C x ∂volume) = 2 / √π * (G p P x * ∫ (t : ℝ) in Set.Ioc 0 a, G (t ^ 2) C x) -/ ring
 --> ⊢ √(π / p) ^ 3 * Ef (vv p a) C P = 2 / √π * ∫ (y : ℝ) in Set.Ioc 0 a, ∫ (x : Space), Function.uncurry (fun x t => G p P x * G (t ^ 2) C x) (x, y)
 rw [Ef,←s,mul_left_comm,intervalIntegral.integral_of_le ha,←integral_const_mul];congr 2;ext t
 --> t : ℝ
 --> ⊢ √(π / p) ^ 3 * (((fun t => G (t ^ 2) C P) ∘ vv p) t * (√p / √(p + t ^ 2)) ^ 3) = ∫ (x : Space), Function.uncurry … (x, t)
 have q:0<p+t^2 := by positivity
 simp only [Function.uncurry,GG q,integral_const_mul,(G0 q _).e,Function.comp,vv,div_pow,mul_pow,sq_sqrt h.le,sq_sqrt q.le,sqrt_div pi_pos.le];/-> ⊢ √π ^ 3 / √p ^ 3 * (G (p * t ^ 2 / (p + t ^ 2)) C P * (√p ^ 3 / √(p + t ^ 2) ^ 3)) = G (p * t ^ 2 / (p + t ^ 2)) C P * (√π ^ 3 / √(p + t ^ 2) ^ 3) -/ field_simp
lemma GKi {p} (h:0<p) (P C):Integrable fun x=>G p P x*kr x C := by
 have i:=(G0 h P).i.comp_add_right C
 --> i : Integrable (fun t => G p P (t + C)) volume
 have m:Measurable fun x=>G p P (x+C)*‖x‖⁻¹ := by unfold G;/-> ⊢ Measurable fun x => rexp (-p * ‖x + C - P‖ ^ 2) * ‖x‖⁻¹ -/ fun_prop
 have a:IntegrableOn (fun x=>G p P (x+C)*‖x‖⁻¹) (Metric.ball 0 1) := integrableOn_ball_of_norm_le_rpow (C:=1) (α:=1) (by simp) (by simp) (.of_forall fun x=>by rw [norm_mul,rpow_neg_one,norm_inv,norm_norm];gcongr;exact G1 h.le _ _) m.aestronglyMeasurable
 have b:IntegrableOn (fun x=>G p P (x+C)*‖x‖⁻¹) (Metric.ball 0 1)ᶜ := Integrable.mul_bdd (c:=1) i.integrableOn measurable_norm.inv.aestronglyMeasurable (ae_restrict_of_forall_mem measurableSet_ball.compl fun x hx=>by simp at hx ⊢;/-> x : Space;  hx : 1 ≤ ‖x‖  ⊢ ‖x‖⁻¹ ≤ 1 -/ exact inv_le_one_of_one_le₀ hx)
 have c:=a.union b
 --> c : IntegrableOn (fun x => G p P (x + C) * ‖x‖⁻¹) (Metric.ball 0 1 ∪ (Metric.ball 0 1)ᶜ) volume
 rw [Set.union_compl_self,integrableOn_univ] at c
 --> c : Integrable (fun x => G p P (x + C) * ‖x‖⁻¹) volume
 simpa [kr] using c.comp_sub_right C
lemma GK {p} (h:0<p) (P C):HI (fun x=>G p P x*kr x C) (√(π/p)^3*Ef √p C P) := by
 have k (x) (n:x≠C):Tendsto (fun a=>Ef a C x) atTop (𝓝 (kr x C)) ∧ ∀a,0≤a→‖Ef a C x‖≤kr x C := by
  have r:=norm_sub_pos_iff.2 n
  --> r : 0 < ‖x - C‖
  have e (t:ℝ):G (t^2) C x=exp (-‖x-C‖^2*t^2) := by simp [G,mul_comm]
  have i:=(g0 (pow_pos r 2)).i.integrableOn (s:=Set.Ioi 0)
  --> i : IntegrableOn (fun x_1 => rexp (-‖x - C‖ ^ 2 * x_1 ^ 2)) (Set.Ioi 0) volume
  have v:kr x C=2/√π*∫t in Set.Ioi (0:ℝ),exp (-‖x-C‖^2*t^2) := by rw [integral_gaussian_Ioi,sqrt_div pi_pos.le,sqrt_sq r.le,_root_.kr];/-> ⊢ 1 / ‖x - C‖ = 2 / √π * (√π / ‖x - C‖ / 2) -/ field_simp
  simp only [Ef,e,v]
  --> ⊢ Tendsto (fun a => 2 / √π * ∫ (t : ℝ) in 0..a, rexp (-‖x - C‖ ^ 2 * t ^ 2)) atTop (𝓝 (2 / √π * ∫ (t : ℝ) in Set.Ioi 0, rexp (-‖x - C‖ ^ 2 * t ^ 2))) ∧ ∀ (a : ℝ), 0 ≤ a → ‖2 / √π * ∫ (t : ℝ) in 0..a, rexp (-‖x - C‖ ^ 2 * t ^ 2)‖ ≤ 2 / √π * ∫ (t : ℝ) in Set.Ioi 0, rexp (-‖x - C‖ ^ 2 * t ^ 2)
  refine ⟨(intervalIntegral_tendsto_integral_Ioi 0 i tendsto_id).const_mul _,fun a ha=>?_⟩
  --> a : ℝ;  ha : 0 ≤ a
  rw [intervalIntegral.integral_of_le ha,norm_of_nonneg (by positivity)]
  --> ⊢ 2 / √π * ∫ (x_1 : ℝ) in Set.Ioc 0 a, rexp (-‖x - C‖ ^ 2 * x_1 ^ 2) ∂volume ≤ …
  exact mul_le_mul_of_nonneg_left (setIntegral_mono_set i (.of_forall fun _=>(exp_pos _).le) (.of_forall fun _ h=>h.1)) (by positivity)
 have T:=tendsto_integral_filter_of_dominated_convergence (l:=atTop) (F:=fun a x=>G p P x*Ef a C x) (f:=fun x=>G p P x*kr x C) _ ((eventually_ge_atTop 0).mono fun a ha=>(GE h ha P C).i.1) (by
  --> ⊢ ∀ᶠ (n : ℝ) in atTop, ∀ᵐ (a : Space), ‖G p P a * Ef n C a‖ ≤ G p P a * kr a C
  filter_upwards [eventually_ge_atTop 0] with a ha
  --> a : ℝ;  ha : 0 ≤ a  ⊢ ∀ᵐ (a_1 : Space), ‖G p P a_1 * Ef a C a_1‖ ≤ G p P a_1 * kr a_1 C
  filter_upwards [volume.ae_ne C] with x n
  --> x : Space;  n : x ≠ C  ⊢ ‖G p P x * Ef a C x‖ ≤ G p P x * kr x C
  rw [norm_mul,norm_of_nonneg (Gn ..)];exact mul_le_mul_of_nonneg_left ((k x n).2 a ha) (Gn ..)) (GKi h P C) ((volume.ae_ne C).mono fun x n=>(k x n).1.const_mul _)
 --> T : Tendsto (fun n => ∫ (a : Space), G p P a * Ef n C a) atTop (𝓝 (∫ (a : Space), G p P a * kr a C))
 have v:Tendsto (vv p) atTop (𝓝 √p) := by
  have:=(tendsto_const_nhds (x:=√p)).div ((((tendsto_inv_atTop_zero (𝕜:=ℝ)).pow 2).const_mul p).add_const 1).sqrt (by simp)
  --> this : Tendsto ((fun x => √p) / fun x => √(p * x⁻¹ ^ 2 + 1)) atTop (𝓝 (√p / √(p * 0 ^ 2 + 1)))
  rw [show √p/√(p*0^2+1)=√p by simp] at this
  --> this : Tendsto ((fun x => √p) / fun x => √(p * x⁻¹ ^ 2 + 1)) atTop (𝓝 √p)
  refine this.congr' ((eventually_gt_atTop 0).mono fun a ha=>?_)
  --> a : ℝ;  ha : 0 < a  ⊢ ((fun x => √p) / fun x => √(p * x⁻¹ ^ 2 + 1)) a = vv p a
  dsimp [vv];rw [show p*a⁻¹^2+1=(p+a^2)/a^2 by field_simp,sqrt_div (by positivity),sqrt_sq ha.le];/-> ⊢ √p / (√(p + a ^ 2) / a) = √p * a / √(p + a ^ 2) -/ field_simp
 have c:Continuous fun a=>Ef a C P := continuous_const.mul (intervalIntegral.continuous_primitive (fun _ _=>Continuous.intervalIntegrable (by fun_prop) _ _) 0)
 exact ⟨GKi h P C,tendsto_nhds_unique_of_eventuallyEq T (((c.tendsto _).comp v).const_mul _) ((eventually_ge_atTop 0).mono fun a ha=>(GE h ha P C).e)⟩
lemma ks (x y):kr x y=kr y x := by simp [kr,norm_sub_rev]
lemma kn (x y):0≤kr x y := by unfold kr;positivity
lemma GW {p q} (h:0<p) (k:0<q) (P Q):HI (fun z:Space×Space=>G p P z.1*(G q Q z.2*kr z.2 z.1)) (√(π/q)^3*(√(π/p)^3*Ef (vv p √q) Q P)) := by
 have H:HI (fun x=>∫y,G p P x*(G q Q y*kr y x)) _ := ((GE h (sqrt_nonneg q) P Q).mul (√(π/q)^3)).c (fun x=>by rw [((GK k Q x).mul _).e,EfE,EfE,norm_sub_rev];ring) rfl
 --> H : HI (fun x => ∫ (y : Space), G p P x * (G q Q y * kr y x)) (√(π / q) ^ 3 * (√(π / p) ^ 3 * Ef (vv p √q) Q P))
 have i:Integrable (fun z:Space×Space=>G p P z.1*(G q Q z.2*kr z.2 z.1)) (volume.prod volume) := by
  refine (integrable_prod_iff (Measurable.aestronglyMeasurable (by unfold G kr;fun_prop))).2 ⟨.of_forall fun x=>((GK k Q x).mul (G p P x)).i,?_⟩
  --> ⊢ Integrable (fun x => ∫ (y : Space), ‖G p P (x, y).1 * (G q Q (x, y).2 * kr (x, y).2 (x, y).1)‖) volume
  simpa only [norm_mul,norm_of_nonneg (Gn ..),norm_of_nonneg (kn ..)] using H.i
 exact ⟨i,(integral_prod _ i).trans H.e⟩
lemma one {f:Fin 12→Space→ℝ} {a:Fin 12→ℝ} (h:∀i,HI (f i) (a i)) (i:Fin 12) {g:Space→ℝ} {b} (k:HI g b):HI (fun x:Cf=>g (x i)*∏j∈univ.erase i,f j (x j)) (b*∏j∈univ.erase i,a j) := by
 have H (j):HI (fun x=>if j=i then g x else f j x) (if j=i then b else a j) := by split_ifs;exacts [k,h j]
 refine (hP H).c (fun x=>?_) ?_ <;> simp [prod_ite,filter_eq',filter_ne']
lemma two {f:Fin 12→Space→ℝ} {a:Fin 12→ℝ} (h:∀i,HI (f i) (a i)) {i j:Fin 12} (n:j≠i) {b} (k:HI (fun z:Space×Space=>f i z.1*(f j z.2*kr z.1 z.2)) b):HI (fun x:Cf=>kr (x i) (x j)*∏l,f l (x l)) (b*∏l,if l=i∨l=j then 1 else a l) := by
 obtain ⟨j,rfl⟩:=Fin.exists_succAbove_eq n
 --> j : Fin 11;  n : i.succAbove j ≠ i
 --> k : HI (fun z => f i z.1 * (f (i.succAbove j) z.2 * kr z.1 z.2)) b
 --> ⊢ HI (fun x => kr (x i) (x (i.succAbove j)) * ∏ l, f l (x l)) (b * ∏ l, if l = i ∨ l = i.succAbove j then 1 else a l)
 have r:=hP fun l=>h (i.succAbove (j.succAbove l))
 --> r : HI (fun x => ∏ i_1, f (i.succAbove (j.succAbove i_1)) (x i_1)) (∏ i_1, a (i.succAbove (j.succAbove i_1)))
 have H:HI (α:=(Space×Space)×(Fin 10→Space)) _ _ := ⟨k.i.mul_prod r.i,integral_prod_mul (fun z:Space×Space=>f i z.1*(f (i.succAbove j) z.2*kr z.1 z.2)) (fun x:Fin 10→Space=>∏l,f (i.succAbove (j.succAbove l)) (x l))⟩
 rw [k.e,r.e] at H
 --> H : HI … (b * ∏ i_1, a (i.succAbove (j.succAbove i_1)))
 refine (((H.mp (volume_preserving_prodAssoc.symm _)).mp (β:=Space×(Fin 11→Space)) ((MeasurePreserving.id volume).prod (volume_preserving_piFinSuccAbove (fun _=>Space) j))).mp (volume_preserving_piFinSuccAbove (fun _=>Space) i)).c (fun x=>?_) ?_
 --> x : Fin (11 + 1) → Space  ⊢ (long)
 all_goals rw [Fin.prod_univ_succAbove _ i,Fin.prod_univ_succAbove _ j]
 · simp [MeasurableEquiv.prodAssoc,Fin.removeNth];/-> ⊢ kr (x i) (x (i.succAbove j)) * (f i (x i) * (f (i.succAbove j) (x (i.succAbove j)) * ∏ i_1, f (i.succAbove (j.succAbove i_1)) (x (i.succAbove (j.succAbove i_1))))) = f i (x i) * (f (i.succAbove j) (x (i.succAbove j)) * kr (x i) (x (i.succAbove j))) * ∏ i_1, f (i.succAbove (j.succAbove i_1)) (x (i.succAbove (j.succAbove i_1))) -/ ring
 --> ⊢ b * ((if i = i ∨ i = i.succAbove j then 1 else a i) * ((if i.succAbove j = i ∨ i.succAbove j = i.succAbove j then 1 else a (i.succAbove j)) * ∏ i_1, if i.succAbove (j.succAbove i_1) = i ∨ i.succAbove (j.succAbove i_1) = i.succAbove j then 1 else a (i.succAbove (j.succAbove i_1)))) = b * ∏ i_1, a (i.succAbove (j.succAbove i_1))
 · simp
def X (A:ℕ):Space := .toLp 2 fun k=>XX A k
lemma RRe (A B):RR A B=‖X A-X B‖ := by
 unfold RR;split_ifs with h
 --> h : A = B  ⊢ 0 = ‖X A - X B‖
 · simp [h]
 --> h : ¬A = B  ⊢ √(∑ k ∈ range 3, (XX A k - XX B k) ^ 2) = ‖X A - X B‖
 rw [←sqrt_sq (norm_nonneg _),nsq,sum_range];/-> ⊢ √(∑ i, (XX A ↑i - XX B ↑i) ^ 2) = √(∑ k, ((X A).ofLp k - (X B).ofLp k) ^ 2) -/ rfl
abbrev Mol := molecule 12 6 nuclei
def Rep0 (x:Cf) := ∑i,(∑j,kr (x i) (x j))/2
def Pot (x:Cf) := Rep0 x-(∑i,∑A∈range 6,ZZ A*kr (x i) (X A))+nr
lemma pot (x):Mol.potential x=Pot x := by
 have n:nuclei=[0,1,2,3,4,5].map fun A=>(ZZ A,X A) := by
  simp [nuclei,ZZ,X,XX,funext_iff,Fin.forall_fin_succ]
 have r:Rep0 x=∑i,∑j∈Iio i,kr (x i) (x j) := by
  have e (i j:Fin 12):kr (x i) (x j)=(if j< i then kr (x i) (x j) else 0)+(if i<j then kr (x j) (x i) else 0) := by
   rcases lt_trichotomy i j with h|h|h
   --> h : i < j
   · simp [h,h.not_gt,ks]
   --> h : i = j
   · simp [h,kr]
   --> h : j < i
   · simp [h,h.not_gt]
  rw [Rep0,←sum_div,sum_congr rfl fun i _=>sum_congr rfl fun j _=>e i j]
  --> ⊢ (∑ i, ∑ j, ((if j < i then kr (x i) (x j) else 0) + if i < j then kr (x j) (x i) else 0)) / 2 = ∑ i, ∑ j < i, kr (x i) (x j)
  simp only [sum_add_distrib];rw [sum_comm (f:=fun i j=>if i<j then _ else _)]
  --> ⊢ ((∑ x_1, ∑ x_2, if x_2 < x_1 then kr (x x_1) (x x_2) else 0) + ∑ y, ∑ x_1, if x_1 < y then kr (x y) (x x_1) else 0) / 2 = ∑ i, ∑ j < i, kr (x i) (x j)
  simp [←sum_filter,filter_gt_eq_Iio]
 change coulomb _ _+_=_
 --> ⊢ coulomb nuclei x + nuclearRepulsion nuclei = Pot x
 rw [Pot,r,coulomb,sum_sub_distrib,n];congr 1
 --> ⊢ ∑ x_1, ∑ j < x_1, 1 / ‖x x_1 - x j‖ - ∑ x_1, (List.map (fun n => n.1 / ‖x x_1 - n.2‖) (List.map (fun A => (ZZ A, X A)) [0, 1, 2, 3, 4, 5])).sum = ∑ i, ∑ j < i, kr (x i) (x j) - ∑ i, ∑ A ∈ range 6, ZZ A * kr (x i) (X A)
 · simp [sum_range_succ,kr,div_eq_mul_inv,add_assoc]
 --> ⊢ nuclearRepulsion (List.map (fun A => (ZZ A, X A)) [0, 1, 2, 3, 4, 5]) = nr
 · simp [nuclearRepulsion,nr,sum_range_succ,RRe];ring
def ev (i:Fin 12) (k:Fin 3):Cf := Pi.single i (EuclideanSpace.single k 1)
lemma en (f):Mol.energy f=∫x,(∑i,∑k,fderiv ℝ f x (ev i k)^2/2)+Pot x*f x^2 := by
 simp only [Particles.energy,pot];/-> ⊢ ∫ (x : Fin 12 → Space), kinetic Mol.mass f x + Pot x * f x ^ 2 = … -/ simp [kinetic,molecule,ev]
lemma dl {f:Cf→ℝ} {x v d} (h:DifferentiableAt ℝ f x) (k:HasDerivAt (fun t:ℝ=>f (x+t•v)) d 0):fderiv ℝ f x v=d := HasDerivAt.unique (h.hasFDerivAt.hasLineDerivAt v) k
lemma dn (x:Cf) (i k) (P:Space):HasDerivAt (fun t:ℝ=>‖(x+t•ev i k) i-P‖^2) (2*(x i k-P k)) 0 := by
 have:=((((hasDerivAt_id' (0:ℝ)).smul_const (EuclideanSpace.single k (1:ℝ))).const_add (x i)).sub_const P).norm_sq
 --> this : HasDerivAt (fun x_1 => ‖x i + x_1 • EuclideanSpace.single k 1 - P‖ ^ 2) (2 * inner ℝ (x i + 0 • EuclideanSpace.single k 1 - P) (1 • EuclideanSpace.single k 1)) 0
 simpa [ev,EuclideanSpace.inner_single_right] using this
def Ce (p:ℕ):Space := .toLp 2 fun k=>ce p k
def bs (p:ℕ) := G (al p) (Ce p)
def Pc (p q:ℕ):Space := .toLp 2 fun k=>pc p q k
def Kc (p q:ℕ) := exp (-(al p*al q/(al p+al q))*ds p q)
lemma bb {p q} (h:0<al p+al q) (x):bs p x*bs q x=Kc p q*G (al p+al q) (Pc p q) x := by
 rw [bs,bs,GG h];congr 1
 --> ⊢ G (al p * al q / (al p + al q)) (Ce q) (Ce p) = Kc p q
 · rw [G,nsq,Kc,ds,sum_range];/-> ⊢ rexp (-(al p * al q / (al p + al q)) * ∑ k, ((Ce p).ofLp k - (Ce q).ofLp k) ^ 2) = rexp (-(al p * al q / (al p + al q)) * ∑ i, (ce p ↑i - ce q ↑i) ^ 2) -/ rfl
 --> ⊢ G (al p + al q) (mid (al p) (al q) (Ce p) (Ce q)) x = G (al p + al q) (Pc p q) x
 · congr 1;ext k;simp [mid,Pc,pc,Ce];/-> k : Fin 3  ⊢ (al p + al q)⁻¹ * (al p * ce p ↑k) + (al p + al q)⁻¹ * (al q * ce q ↑k) = (al p * ce p ↑k + al q * ce q ↑k) / (al p + al q) -/ ring
lemma Se (p q):SS p q=Kc p q*√(π/(al p+al q))^3 := rfl
def bil (S:ℕ→ℕ→ℝ) (u v:ℕ→ℝ) := ∑p∈range 34,∑q∈range 34,u p*v q*S p q
lemma bsy (u v):bil SS u v=bil SS v u := by
 unfold bil;rw [sum_comm];congr! 2 with p _ q _
 --> p : ℕ;  a✝¹ : p ∈ range 34;  q : ℕ;  a✝ : q ∈ range 34  ⊢ u q * v p * SS q p = v p * u q * SS p q
 simp only [SS,ds,sub_sq_comm (ce q _),add_comm (al q),mul_comm (al q),mul_comm (u q)]
lemma orth (F:Facts) (i):i<6→∀j< i,bil SS (GS i) (GS j)=0 := by
 induction i using Nat.strong_induction_on with | _ i ih
 --> ih : ∀ m < i, m < 6 → ∀ j < m, bil SS (GS m) (GS j) = 0
 intro hi j hj
 --> hi : i < 6;  j : ℕ;  hj : j < i
 let c l:=if l< i then bil SS (dd i) (GS l)/NN l else 0
 have e:GS i=fun r=>dd i r-∑l∈range 6,c l*GS l r := by
  ext r;rw [GS];/-> r : ℕ  ⊢ (dd i r - ∑ j ∈ range 6, if j < i then ((∑ p ∈ range 34, ∑ q ∈ range 34, dd i p * GS j q * SS p q) / ∑ p ∈ range 34, ∑ q ∈ range 34, GS j p * GS j q * SS p q) * GS j r else 0) = … -/ simp [c,bil,NN]
 have:bil SS (GS i) (GS j)=bil SS (dd i) (GS j)-∑l∈range 6,c l*bil SS (GS l) (GS j) := by
  rw [e];/-> ⊢ bil SS (fun r => dd i r - ∑ l ∈ range 6, c l * GS l r) (GS j) = … -/ simp only [bil,sub_mul,sum_sub_distrib,sum_mul,mul_sum,mul_assoc,sum_comm (s:=range 6) (t:=range 34)]
 rw [this,sum_eq_single j]
 --> ⊢ bil SS (dd i) (GS j) - c j * bil SS (GS j) (GS j) = 0
 · have:=F.2.2.2.2.2.2.1 j (by omega)
   --> this : 0 < NN j
   change _-c j*NN j=0
   --> ⊢ bil SS (dd i) (GS j) - c j * NN j = 0
   simp [c,hj,this.ne']
 --> ⊢ ∀ b ∈ range 6, b ≠ j → c b * bil SS (GS b) (GS j) = 0
 · intro l _ n
   --> l : ℕ;  a✝ : l ∈ range 6;  n : l ≠ j  ⊢ c l * bil SS (GS l) (GS j) = 0
   by_cases h:l< i
   --> h : l < i
   · rcases n.lt_or_gt with k|k
     --> k : l < j
     · rw [bsy,ih j hj (by omega) l k,mul_zero]
     --> k : j < l
     · rw [ih l h (by omega) j k,mul_zero]
   --> h : ¬l < i
   · simp [c,h]
 --> ⊢ j ∉ range 6 → c j * bil SS (GS j) (GS j) = 0
 · intro h;simp at h;/-> h : 6 ≤ j -/ omega
def ob (a:Fin 12) (x:Space) := ∑p∈range 34,CC (a.val%6) p*bs p x
def od (k:Fin 3) (a:Fin 12) (x:Space) := ∑p∈range 34,CC (a.val%6) p*(bs p x*(-al p*(2*(x k-ce p k))))
lemma ex (u v f g:ℕ→ℝ) (w:ℝ):(∑p∈range 34,u p*f p)*(∑p∈range 34,v p*g p)*w=bil (fun p q=>f p*g q*w) u v := by
 rw [sum_mul_sum];simp only [sum_mul,bil];congr! 2;/-> x✝¹ : ℕ;  a✝¹ : x✝¹ ∈ range 34;  x✝ : ℕ;  a✝ : x✝ ∈ range 34  ⊢ u x✝¹ * f x✝¹ * (v x✝ * g x✝) * w = u x✝¹ * v x✝ * (f x✝¹ * g x✝ * w) -/ ring
lemma hB (F:Facts) {α:Type} [MeasureSpace α] {f:ℕ→ℕ→α→ℝ} {S} (a b:Fin 12) (h:∀p q,0<al p+al q→HI (f p q) (S p q)):HI (fun x=>bil (fun p q=>f p q x) (CC (a.val%6)) (CC (b.val%6))) (bil S (CC (a.val%6)) (CC (b.val%6))) :=
 hS _ fun p hp=>hS _ fun q hq=>(h p q (add_pos (F.2.2.2.2.2.1 p (mem_range.1 hp)) (F.2.2.2.2.2.1 q (mem_range.1 hq)))).mul _
def de (a b:Fin 12):ℝ := if a.val%6=b.val%6 then 1 else 0
lemma oS (F:Facts) (a b):HI (fun x=>ob a x*ob b x) (de a b) := by
 refine (hB F (S:=SS) (f:=fun p q x=>bs p x*bs q x*1) a b fun p q h=>((G0 h (Pc p q)).mul (Kc p q)).c (by simp [bb h]) rfl).c (fun x=>by rw [←ex,mul_one];rfl) ?_
 --> ⊢ de a b = bil SS (CC (↑a % 6)) (CC (↑b % 6))
 unfold de
 --> ⊢ (if ↑a % 6 = ↑b % 6 then 1 else 0) = bil SS (CC (↑a % 6)) (CC (↑b % 6))
 have hi:a.val%6<6 := by omega
 have hj:b.val%6<6 := by omega
 generalize a.val%6=i at *;generalize b.val%6=j at *
 --> i : ℕ;  hi : i < 6;  j : ℕ;  hj : j < 6  ⊢ (if i = j then 1 else 0) = bil SS (CC i) (CC j)
 have:bil SS (CC i) (CC j)=bil SS (GS i) (GS j)/(√(NN i)*√(NN j)) := by simp only [bil,CC,sum_div];congr! 2;/-> a✝¹ : x✝¹ ∈ range 34;  a✝ : x✝ ∈ range 34  ⊢ GS i x✝¹ / √(NN i) * (GS j x✝ / √(NN j)) * SS x✝¹ x✝ = GS i x✝¹ * GS j x✝ * SS x✝¹ x✝ / (√(NN i) * √(NN j)) -/ ring
 rw [this];rcases lt_trichotomy i j with h|rfl|h
 --> h : i < j  ⊢ (if i = j then 1 else 0) = bil SS (GS i) (GS j) / (√(NN i) * √(NN j))
 · rw [bsy,orth F j hj i h];/-> ⊢ (if i = j then 1 else 0) = 0 / (√(NN i) * √(NN j)) -/ simp [h.ne]
 --> hj : i < 6;  this : bil SS (CC i) (CC i) = bil SS (GS i) (GS i) / (√(NN i) * √(NN i))
 --> ⊢ (if i = i then 1 else 0) = bil SS (GS i) (GS i) / (√(NN i) * √(NN i))
 · have n:=F.2.2.2.2.2.2.1 i hi
   --> n : 0 < NN i
   rw [if_pos rfl,mul_self_sqrt n.le];/-> ⊢ 1 = bil SS (GS i) (GS i) / NN i -/ exact (div_self n.ne').symm
 --> h : j < i  ⊢ (if i = j then 1 else 0) = bil SS (GS i) (GS j) / (√(NN i) * √(NN j))
 · simp [orth F i hi j h,h.ne']
lemma oV (F:Facts) (A a b):HI (fun x=>ob a x*ob b x*kr x (X A)) (V1 (a.val%6) (b.val%6) A) := by
 simp only [ob,ex]
 --> ⊢ HI (fun x => bil (fun p q => bs p x * bs q x * kr x (X A)) (CC (↑a % 6)) (CC (↑b % 6))) (V1 (↑a % 6) (↑b % 6) A)
 refine hB F a b fun p q h=>((GK h (Pc p q) (X A)).mul (Kc p q)).c (fun x=>by rw [bb h];ring) ?_
 --> p q : ℕ;  h : 0 < al p + al q
 --> ⊢ VV p q A = Kc p q * (√(π / (al p + al q)) ^ 3 * Ef (√(al p + al q)) (X A) (Pc p q))
 rw [VV,Se,EfE,nsq,sum_range,mul_assoc];/-> ⊢ Kc p q * (√(π / (al p + al q)) ^ 3 * EE (√(al p + al q)) (∑ i, (pc p q ↑i - XX A ↑i) ^ 2)) = Kc p q * (√(π / (al p + al q)) ^ 3 * EE (√(al p + al q)) (∑ k, ((Pc p q).ofLp k - (X A).ofLp k) ^ 2)) -/ rfl
lemma oT (F:Facts) (k a b):HI (fun x=>od k a x*od k b x*1) (T1 (a.val%6) (b.val%6) k) := by
 simp only [od,ex]
 --> ⊢ HI (fun x => bil (fun p q => bs p x * (-al p * (2 * (x.ofLp k - ce p ↑k))) * (bs q x * (-al q * (2 * (x.ofLp k - ce q ↑k)))) * 1) (CC (↑a % 6)) (CC (↑b % 6))) (T1 (↑a % 6) (↑b % 6) ↑k)
 refine hB F a b fun p q h=>((G2 h (Pc p q) k (ce p k) (ce q k)).mul (4*al p*al q*Kc p q)).c (fun x=>?_) ?_
 --> p q : ℕ;  h : 0 < al p + al q;  x : Space
 --> ⊢ … = 4 * al p * al q * Kc p q * ((x.ofLp k - ce p ↑k) * (x.ofLp k - ce q ↑k) * G (al p + al q) (Pc p q) x)
 · linear_combination 4*al p*al q*(x k-ce p k)*(x k-ce q k)*bb h x
 --> p q : ℕ;  h : 0 < al p + al q
 --> ⊢ TT p q ↑k = 4 * al p * al q * Kc p q * ((1 / (2 * (al p + al q)) + ((Pc p q).ofLp k - ce p ↑k) * ((Pc p q).ofLp k - ce q ↑k)) * √(π / (al p + al q)) ^ 3)
 · simp only [TT,Se,Pc];/-> ⊢ 4 * al p * al q * (Kc p q * √(π / (al p + al q)) ^ 3) * (1 / (2 * (al p + al q)) + (pc p q ↑k - ce p ↑k) * (pc p q ↑k - ce q ↑k)) = 4 * al p * al q * Kc p q * ((1 / (2 * (al p + al q)) + (pc p q ↑k - ce p ↑k) * (pc p q ↑k - ce q ↑k)) * √(π / (al p + al q)) ^ 3) -/ ring
lemma oW (F:Facts) (a b c d):HI (fun z:Space×Space=>ob a z.1*ob b z.1*(ob c z.2*ob d z.2*kr z.1 z.2)) (JJ (a.val%6) (b.val%6) (c.val%6) (d.val%6)) := by
 simp only [ob,ex]
 --> ⊢ HI (fun z => bil (fun p q => bs p z.1 * bs q z.1 * bil (fun p q => bs p z.2 * bs q z.2 * kr z.1 z.2) (CC (↑c % 6)) (CC (↑d % 6))) (CC (↑a % 6)) (CC (↑b % 6))) …
 refine hB F a b fun p q h=>?_
 --> p q : ℕ;  h : 0 < al p + al q
 --> ⊢ HI (fun z => …) (∑ r ∈ range 34, ∑ s ∈ range 34, CC (↑c % 6) r * CC (↑d % 6) s * WW p q r s)
 refine (hB F c d (S:=WW p q) (f:=fun r s (z:Space×Space)=>bs p z.1*bs q z.1*(bs r z.2*bs s z.2*kr z.1 z.2)) fun r s k=>?_).c (fun z=>by simp only [bil,mul_sum];congr! 2;ring) rfl
 --> r s : ℕ;  k : 0 < al r + al s
 --> ⊢ HI (fun z => bs p z.1 * bs q z.1 * (bs r z.2 * bs s z.2 * kr z.1 z.2)) (WW p q r s)
 refine ((GW h k (Pc p q) (Pc r s)).mul (Kc p q*Kc r s)).c (fun z=>by rw [bb h,bb k,ks];ring) ?_
 --> ⊢ WW p q r s = Kc p q * Kc r s * (√(π / (al r + al s)) ^ 3 * (√(π / (al p + al q)) ^ 3 * Ef (vv (al p + al q) √(al r + al s)) (Pc r s) (Pc p q)))
 rw [WW,EfE,nsq,sum_range];simp only [Se,Pc];/-> ⊢ Kc p q * √(π / (al p + al q)) ^ 3 * (Kc r s * √(π / (al r + al s)) ^ 3) * EE (vv (al p + al q) √(al r + al s)) (∑ i, (pc p q ↑i - pc r s ↑i) ^ 2) = Kc p q * Kc r s * (√(π / (al r + al s)) ^ 3 * (√(π / (al p + al q)) ^ 3 * EE (vv (al p + al q) √(al r + al s)) (∑ k, (pc p q ↑k - pc r s ↑k) ^ 2))) -/ ring
def Gr:Subgroup (Equiv.Perm (Fin 12)) where
 carrier := {s|∀i,(s i).val/6=i.val/6}
 one_mem' := fun _=>rfl
 mul_mem' := fun a b i=>(a _).trans (b i)
 inv_mem' := fun {s} a i=>by simpa using (a (s⁻¹ i)).symm
instance gf:Fintype Gr := Fintype.ofFinite _
def sg (s:Gr):ℝ := ((Equiv.Perm.sign s.1:ℤ):ℝ)
lemma sg2 (s):sg s*sg s=1 := by unfold sg;rcases Int.units_eq_one_or (Equiv.Perm.sign s.1) with h|h <;> simp [h]
def sw (i j:Fin 12) (h:i.val/6=j.val/6):Gr := ⟨Equiv.swap i j,fun k=>by grind⟩
lemma sgw (s i j h) (n:i≠j):sg (s*sw i j h)= -sg s := by simp [sg,sw,n]
lemma dee (s t:Gr) (i) (h:de (s.1 i) (t.1 i)≠0):s.1 i=t.1 i := by
 have:=s.2 i;have:=t.2 i;simp [de] at h;/-> this✝ : ↑(↑s i) / 6 = ↑i / 6;  this : ↑(↑t i) / 6 = ↑i / 6;  h : ↑(↑s i) % 6 = ↑(↑t i) % 6 -/ omega
lemma alt (s t:Gr) (i j) (h:∀l,l≠i→l≠j→s.1 l=t.1 l):t=s∨i≠j∧∃e,t=s*sw i j e := by
 obtain ⟨u,rfl⟩:=mul_left_surjective s t
 --> u : ↥Gr;  h : ∀ (l : Fin 12), l ≠ i → l ≠ j → ↑s l = ↑((fun x => s * x) u) l
 --> ⊢ (fun x => s * x) u = s ∨ i ≠ j ∧ ∃ (e : ↑i / 6 = ↑j / 6), (fun x => s * x) u = s * sw i j e
 have k:∀l,l≠i→l≠j→u.1 l=l := fun l a b=>(s.1.injective (h l a b)).symm
 have I:=u.1.injective
 --> I : Function.Injective ⇑↑u
 have a:u.1 i=i∨u.1 i=j := by have:=k (u.1 i);/-> this : ↑u i ≠ i → ↑u i ≠ j → ↑u (↑u i) = ↑u i -/ grind
 have b:u.1 j=i∨u.1 j=j := by have:=k (u.1 j);/-> this : ↑u j ≠ i → ↑u j ≠ j → ↑u (↑u j) = ↑u j -/ grind
 clear h
 by_cases c:u.1 i=i
 --> c : ↑u i = i
 · have:u=1 := Subtype.ext (Equiv.ext fun l=>by change _=l;/-> l : Fin 12  ⊢ ↑u l = l -/ grind)
   simp [this]
 --> c : ¬↑u i = i
 · have e:=u.2 i;rw [a.resolve_left c] at e
   --> e : ↑j / 6 = ↑i / 6
   exact .inr ⟨by grind,e.symm,congrArg (s*·) (Subtype.ext (Equiv.ext fun l=>by simp only [sw];/-> l : Fin 12  ⊢ ↑u l = (Equiv.swap i j) l -/ grind))⟩
def Nc:ℝ := Fintype.card Gr
lemma sc1 (s:Gr) (i) (w:Gr→ℝ):∑t,sg s*sg t*(w t*∏j∈univ.erase i,de (s.1 j) (t.1 j))=w s := by
 rw [Fintype.sum_eq_single s]
 --> ⊢ sg s * sg s * (w s * ∏ j ∈ univ.erase i, de (↑s j) (↑s j)) = w s
 · simp [sg2,de]
 --> ⊢ ∀ (x : ↥Gr), x ≠ s → sg s * sg x * (w x * ∏ j ∈ univ.erase i, de (↑s j) (↑x j)) = 0
 intro t n;by_contra h
 --> t : ↥Gr;  n : t ≠ s;  h : ¬sg s * sg t * (w t * ∏ j ∈ univ.erase i, de (↑s j) (↑t j)) = 0  ⊢ False
 have k:=prod_ne_zero_iff.1 (right_ne_zero_of_mul (right_ne_zero_of_mul h))
 --> k : ∀ a ∈ univ.erase i, de (↑s a) (↑t a) ≠ 0
 simpa [n] using alt s t i i fun l a _=>dee s t l (k l (by simp [a]))
lemma sc2 (s:Gr) (i j) (n:i≠j):∑t,sg s*sg t*(JJ ((s.1 i).val%6) ((t.1 i).val%6) ((s.1 j).val%6) ((t.1 j).val%6)*∏l,if l=i∨l=j then 1 else de (s.1 l) (t.1 l))=PP (s.1 i) (s.1 j) := by
 have z (t) (h:¬(t=s∨i≠j∧∃e,t=s*sw i j e)):(∏l,if l=i∨l=j then 1 else de (s.1 l) (t.1 l))=0 := by
  by_contra k
  --> k : ¬(∏ l, if l = i ∨ l = j then 1 else de (↑s l) (↑t l)) = 0  ⊢ False
  exact h (alt s t i j fun l a b=>dee s t l (by simpa [a,b] using prod_ne_zero_iff.1 k l (mem_univ _)))
 rw [PP,if_neg (by simpa [Fin.val_inj] using n),s.2 i,s.2 j]
 --> ⊢ … = JJ (↑(↑s i) % 6) (↑(↑s i) % 6) (↑(↑s j) % 6) (↑(↑s j) % 6) - if ↑i / 6 = ↑j / 6 then JJ (↑(↑s i) % 6) (↑(↑s j) % 6) (↑(↑s j) % 6) (↑(↑s i) % 6) else 0
 by_cases e:i.val/6=j.val/6
 --> e : ↑i / 6 = ↑j / 6
 · rw [Fintype.sum_eq_add s (s*sw i j e) (fun h=>by have a:=sgw s i j e n;rw [←h] at a;have:=sg2 s;nlinarith) (fun t h=>by rw [z t (by tauto)];simp),sgw _ _ _ _ n,prod_eq_one,prod_eq_one]
   --> ⊢ sg s * sg s * (… * 1) + sg s * -sg s * (JJ (↑(↑s i) % 6) (↑(↑(s * sw i j e) i) % 6) (↑(↑s j) % 6) (↑(↑(s * sw i j e) j) % 6) * 1) = JJ (↑(↑s i) % 6) (↑(↑s i) % 6) (↑(↑s j) % 6) (↑(↑s j) % 6) - …
   · simp [sg2,sw,e,sub_eq_add_neg]
   --> ⊢ ∀ x ∈ univ, (if x = i ∨ x = j then 1 else de (↑s x) (↑(s * sw i j e) x)) = 1
   · intro l _;split_ifs with h;/-> l : Fin 12;  a✝ : l ∈ univ;  h : l = i ∨ l = j  ⊢ 1 = 1 -/ rfl
     --> l : Fin 12;  a✝ : l ∈ univ;  h : ¬(l = i ∨ l = j)  ⊢ de (↑s l) (↑(s * sw i j e) l) = 1
     rw [not_or] at h;/-> h : ¬l = i ∧ ¬l = j -/ simp [sw,Equiv.swap_apply_of_ne_of_ne h.1 h.2,de]
   --> ⊢ ∀ x ∈ univ, (if x = i ∨ x = j then 1 else de (↑s x) (↑s x)) = 1
   · simp [de]
 --> e : ¬↑i / 6 = ↑j / 6
 · rw [Fintype.sum_eq_single s fun t h=>by rw [z t (by simp [h,e])];simp];/-> ⊢ sg s * sg s * (… * ∏ l, if l = i ∨ l = j then 1 else de (↑s l) (↑s l)) = JJ (↑(↑s i) % 6) (↑(↑s i) % 6) (↑(↑s j) % 6) (↑(↑s j) % 6) - … -/ simp [e,sg2,de]
def Ps (x:Cf) := ∑s:Gr,sg s*∏i,ob (s.1 i) (x i)
lemma Pd:ContDiff ℝ (⊤:ℕ∞) Ps := by
 unfold Ps ob bs G;simp only [nsq];/-> ⊢ ContDiff ℝ ↑⊤ fun x => ∑ x_1, sg x_1 * ∏ x_2, ∑ x_3 ∈ range 34, CC (↑(↑x_1 x_2) % 6) x_3 * rexp (-al x_3 * ∑ x_4, ((x x_2).ofLp x_4 - (Ce x_3).ofLp x_4) ^ 2) -/ fun_prop
lemma Pp:Pauli 6 Ps := by
 intro i j n h x
 --> i j : Fin 12;  n : i ≠ j;  h : ↑i < 6 ↔ ↑j < 6;  x : Fin 12 → Space
 --> ⊢ Ps (x ∘ ⇑(Equiv.swap i j)) = -Ps x
 have e:i.val/6=j.val/6 := by omega
 unfold Ps;rw [←Equiv.sum_comp (Equiv.mulRight (sw i j e)),←sum_neg_distrib]
 --> ⊢ ∑ i_1, sg ((Equiv.mulRight (sw i j e)) i_1) * ∏ i_2, ob (↑((Equiv.mulRight (sw i j e)) i_1) i_2) ((x ∘ ⇑(Equiv.swap i j)) i_2) = ∑ x_1, -(sg x_1 * ∏ i, ob (↑x_1 i) (x i))
 refine sum_congr rfl fun s _=>?_
 --> s : ↥Gr;  x✝ : s ∈ univ
 --> ⊢ sg ((Equiv.mulRight (sw i j e)) s) * ∏ i_1, ob (↑((Equiv.mulRight (sw i j e)) s) i_1) ((x ∘ ⇑(Equiv.swap i j)) i_1) = -(sg s * ∏ i, ob (↑s i) (x i))
 rw [Equiv.coe_mulRight,sgw _ _ _ _ n,←Equiv.prod_comp (Equiv.swap i j) fun l=>ob (s.1 l) (x l),neg_mul];/-> ⊢ -(sg s * ∏ i_1, ob (↑((fun x => x * sw i j e) s) i_1) ((x ∘ ⇑(Equiv.swap i j)) i_1)) = -(sg s * ∏ i_1, ob (↑s ((Equiv.swap i j) i_1)) (x ((Equiv.swap i j) i_1))) -/ rfl
lemma Pf (x i k):fderiv ℝ Ps x (ev i k)=∑s:Gr,sg s*(od k (s.1 i) (x i)*∏j∈univ.erase i,ob (s.1 j) (x j)) := by
 refine dl (Pd.differentiable (by simp) x) (HasDerivAt.fun_sum fun s _=>HasDerivAt.const_mul _ ?_)
 --> s : ↥Gr;  x✝ : s ∈ univ  ⊢ HasDerivAt (fun t => ∏ i_1, ob (↑s i_1) ((x + t • ev i k) i_1)) … 0
 have d:HasDerivAt (fun t:ℝ=>ob (s.1 i) ((x+t•ev i k) i)) (od k (s.1 i) (x i)) 0 := HasDerivAt.fun_sum fun p _=>HasDerivAt.const_mul _ (((dn x i k (Ce p)).const_mul (-al p)).exp.congr_deriv (by simp [bs,G,Ce]))
 refine (d.mul_const _).congr_of_eventuallyEq (.of_forall fun t=>?_)
 --> t : ℝ  ⊢ … t = (fun y => ob (↑s i) ((x + y • ev i k) i) * ∏ j ∈ univ.erase i, ob (↑s j) (x j)) t
 beta_reduce;rw [←mul_prod_erase _ _ (mem_univ i)];congr 1
 --> ⊢ ∏ x_1 ∈ univ.erase i, ob (↑s x_1) ((x + t • ev i k) x_1) = ∏ j ∈ univ.erase i, ob (↑s j) (x j)
 exact prod_congr rfl fun j h=>by simp [ev,ne_of_mem_erase h]
lemma hQ {f:Gr→Cf→ℝ} {w:Cf→ℝ} {a:Gr→Gr→ℝ} {b:Gr→ℝ} (e:∀s,∑t,sg s*sg t*a s t=b s) (h:∀s t,HI (fun x=>w x*(f s x*f t x)) (a s t)):HI (fun x=>w x*(∑s,sg s*f s x)^2) (∑s,b s) :=
 (hU fun s=>hU fun t=>(h s t).mul (sg s*sg t)).c (fun x=>by rw [sq,sum_mul_sum];simp only [mul_sum];exact sum_congr rfl fun _ _=>sum_congr rfl fun _ _=>by ring) (by simp only [e])
lemma Q1 (F:Facts) (i) {f:Fin 12→Space→ℝ} {w:Space→ℝ} {v:Fin 12→Fin 12→ℝ} (h:∀a b,HI (fun x=>f a x*f b x*w x) (v a b)):HI (fun x:Cf=>w (x i)*(∑s:Gr,sg s*(f (s.1 i) (x i)*∏j∈univ.erase i,ob (s.1 j) (x j)))^2) (∑s:Gr,v (s.1 i) (s.1 i)) :=
 hQ (fun s=>sc1 s i fun t=>v (s.1 i) (t.1 i)) fun s t=>(one (fun j=>oS F (s.1 j) (t.1 j)) i (h (s.1 i) (t.1 i))).c (fun x=>by rw [prod_mul_distrib];ring) rfl
lemma Pe (i) (x:Cf):∑s:Gr,sg s*(ob (s.1 i) (x i)*∏j∈univ.erase i,ob (s.1 j) (x j))=Ps x := sum_congr rfl fun s _=>by rw [←mul_prod_erase univ _ (mem_univ i)]
lemma PN (F:Facts):HI (fun x=>Ps x^2) Nc := by
 have:=Q1 F 0 (f:=ob) (w:=fun _=>1) (v:=de) (by simpa using oS F)
 --> this : HI (fun x => 1 * (∑ s, sg s * (ob (↑s 0) (x 0) * ∏ j ∈ univ.erase 0, ob (↑s j) (x j))) ^ 2) (∑ s, de (↑s 0) (↑s 0))
 simpa [Pe,de,Nc] using this
lemma PT (F:Facts) (i k):HI (fun x=>fderiv ℝ Ps x (ev i k)^2) (∑s:Gr,T1 ((s.1 i).val%6) ((s.1 i).val%6) k) := by
 simpa only [Pf,one_mul] using Q1 F i (oT F k)
lemma PW (F:Facts) (i j):HI (fun x:Cf=>kr (x i) (x j)*Ps x^2) (∑s:Gr,PP (s.1 i) (s.1 j)) := by
 by_cases n:i=j
 --> n : i = j
 · constructor <;> simp [n,kr,PP]
 --> n : ¬i = j
 exact hQ (fun s=>sc2 s i j n) fun s t=>(two (fun j=>oS F (s.1 j) (t.1 j)) (Ne.symm n) (oW F _ _ _ _)).c (fun x=>by rw [prod_mul_distrib]) rfl
lemma PE (F:Facts):HI (fun x=>Pot x*Ps x^2) (Nc*upp-∑i,∑k,(∫x,fderiv ℝ Ps x (ev i k)^2)/2) := by
 refine (((hU fun i=>(hU (PW F i)).div 2).sub (hU fun i=>hS (range 6) fun A _=>(Q1 F i (oV F A)).mul (ZZ A))).add ((PN F).mul nr)).c (fun x=>?_) ?_
 --> x : Cf
 --> ⊢ Pot x * Ps x ^ 2 = ∑ i, (∑ i_1, kr (x i) (x i_1) * Ps x ^ 2) / 2 - ∑ i, ∑ i_1 ∈ range 6, ZZ i_1 * (kr (x i) (X i_1) * (∑ s, sg s * (ob (↑s i) (x i) * ∏ j ∈ univ.erase i, ob (↑s j) (x j))) ^ 2) + nr * Ps x ^ 2
 · simp only [Pe,Pot,Rep0,add_mul,sub_mul,sum_mul,div_mul_eq_mul_div,mul_assoc]
 --> ⊢ Nc * upp - … = ∑ i, (∑ i_1, ∑ s, PP ↑(↑s i) ↑(↑s i_1)) / 2 - ∑ i, ∑ i_1 ∈ range 6, ZZ i_1 * ∑ s, V1 (↑(↑s i) % 6) (↑(↑s i) % 6) i_1 + nr * Nc
 have p (f:ℕ→ℝ):Nc*∑a∈range 12,f a=∑i,∑s:Gr,f (s.1 i) := by
  rw [sum_comm,sum_congr rfl fun (s:Gr) _=>Equiv.sum_comp s.1 fun a=>f a];/-> ⊢ Nc * ∑ a ∈ range 12, f a = ∑ s, ∑ i, f ↑i -/ simp [Nc,sum_range]
 have q (s:Gr) (i):∑b∈range 12,PP (s.1 i) b=∑j,PP (s.1 i) (s.1 j) := by rw [sum_range,←Equiv.sum_comp s.1]
 rw [upp,mul_add,p]
 --> ⊢ ∑ i, ∑ s, ((∑ k ∈ range 3, T1 (↑(↑s i) % 6) (↑(↑s i) % 6) k) / 2 + (∑ b ∈ range 12, PP (↑(↑s i)) b) / 2 - ∑ A ∈ range 6, ZZ A * V1 (↑(↑s i) % 6) (↑(↑s i) % 6) A) + Nc * nr - … = …
 simp only [q,(PT F _ _).e,sum_add_distrib,sum_sub_distrib,sum_div,mul_sum,sum_range (n:=3),sum_comm (s:=(univ:Finset Gr))];/-> ⊢ ∑ x, ∑ y, ∑ x_1, T1 (↑(↑x_1 x) % 6) (↑(↑x_1 x) % 6) ↑y / 2 + ∑ x, ∑ y, ∑ x_1, PP ↑(↑x_1 x) ↑(↑x_1 y) / 2 - ∑ x, ∑ y ∈ range 6, ∑ x_1, ZZ y * V1 (↑(↑x_1 x) % 6) (↑(↑x_1 x) % 6) y + Nc * nr - ∑ x, ∑ x_1, ∑ i, T1 (↑(↑i x) % 6) (↑(↑i x) % 6) ↑x_1 / 2 = ∑ x, ∑ x_1, ∑ i, PP ↑(↑i x) ↑(↑i x_1) / 2 - ∑ x, ∑ x_1 ∈ range 6, ∑ i, ZZ x_1 * V1 (↑(↑i x) % 6) (↑(↑i x) % 6) x_1 + nr * Nc -/ ring
lemma cut {b f:Cf→ℝ} (c:Continuous b) (s:HasCompactSupport b) (i:Integrable f):(∀t:ℝ,Integrable fun x=>b (t•x)*f x)∧Continuous fun t:ℝ=>∫x,b (t•x)*f x := …  -- left out, as it's much like another proof
lemma upper (F:Facts) {u} (hu:upp<u):∃f,Mol.IsState f∧Mol.energy f<u := by
 obtain ⟨b,d,s,z,sy⟩:∃b:Cf→ℝ,ContDiff ℝ (⊤:ℕ∞) b∧HasCompactSupport b∧b 0=1∧∀(x:Cf) (e:Equiv.Perm (Fin 12)),b (x∘e)=b x := by
  let b:ContDiffBump (0:Space) := ⟨1,2,one_pos,one_lt_two⟩
  refine ⟨fun x=>∏i,b (x i),contDiff_prod fun i _=>b.contDiff.comp (by fun_prop),.intro (isCompact_univ_pi fun _=>b.hasCompactSupport) fun x h=>?_,prod_eq_one fun i _=>b.one_of_mem_closedBall (by simp [b]),fun x e=>Equiv.prod_comp e fun i=>b (x i)⟩
  --> x : Cf;  h : x ∉ Set.univ.pi fun x => tsupport ↑b  ⊢ ∏ i, ↑b (x i) = 0
  by_contra k;/-> k : ¬∏ i, ↑b (x i) = 0  ⊢ False -/ exact h fun i _=>subset_tsupport _ (prod_ne_zero_iff.1 k i (mem_univ _))
 have c:=d.continuous
 --> c : Continuous b
 have c1:=d.continuous_fderiv (by simp)
 --> c1 : Continuous (fderiv ℝ b)
 have c2:=Pd.continuous
 --> c2 : Continuous Ps
 have c3:=Pd.continuous_fderiv (by simp)
 --> c3 : Continuous (fderiv ℝ Ps)
 have C {f}:=cut (b:=fun x=>b x*b x) (f:=f) (by fun_prop) s.mul_left
 --> C : ∀ {f : Cf → ℝ}, Integrable f volume → (∀ (t : ℝ), Integrable (fun x => b (t • x) * b (t • x) * f x) volume) ∧ Continuous fun t => ∫ (x : Cf), b (t • x) * b (t • x) * f x
 have N:=C (PN F).i
 --> N : (∀ (t : ℝ), Integrable (fun x => b (t • x) * b (t • x) * Ps x ^ 2) volume) ∧ Continuous fun t => ∫ (x : Cf), b (t • x) * b (t • x) * Ps x ^ 2
 have V:=C (PE F).i
 --> V : (∀ (t : ℝ), Integrable (fun x => b (t • x) * b (t • x) * (Pot x * Ps x ^ 2)) volume) ∧ Continuous fun t => ∫ (x : Cf), b (t • x) * b (t • x) * (Pot x * Ps x ^ 2)
 have T (i k):∃e:ℝ→ℝ,Continuous e∧e 0=(∫x,fderiv ℝ Ps x (ev i k)^2)∧∀t a:ℝ,HI (fun x=>fderiv ℝ (fun x=>a*(b (t•x)*Ps x)) x (ev i k)^2) (a^2*e t) := by
  have A:=C (PT F i k).i
  --> A : (∀ (t : ℝ), Integrable (fun x => b (t • x) * b (t • x) * (fderiv ℝ Ps x) (ev i k) ^ 2) volume) ∧ Continuous fun t => ∫ (x : Cf), b (t • x) * b (t • x) * (fderiv ℝ Ps x) (ev i k) ^ 2
  have B:=cut (b:=fun x=>fderiv ℝ b x (ev i k)*b x) (f:=fun x=>Ps x*fderiv ℝ Ps x (ev i k)) (by fun_prop) s.mul_left (((memLp_two_iff_integrable_sq c2.aestronglyMeasurable).2 (PN F).i).integrable_mul ((memLp_two_iff_integrable_sq (Continuous.aestronglyMeasurable (by fun_prop))).2 (PT F i k).i))
  --> B : (∀ (t : ℝ), Integrable (fun x => (fderiv ℝ b (t • x)) (ev i k) * b (t • x) * (Ps x * (fderiv ℝ Ps x) (ev i k))) volume) ∧ Continuous fun t => ∫ (x : Cf), (fderiv ℝ b (t • x)) (ev i k) * b (t • x) * (Ps x * (fderiv ℝ Ps x) (ev i k))
  have D:=cut (b:=fun x=>fderiv ℝ b x (ev i k)*fderiv ℝ b x (ev i k)) (by fun_prop) (s.fderiv_apply ℝ _).mul_left (PN F).i
  --> D : (∀ (t : ℝ), Integrable (fun x => (fderiv ℝ b (t • x)) (ev i k) * (fderiv ℝ b (t • x)) (ev i k) * Ps x ^ 2) volume) ∧ Continuous fun t => ∫ (x : Cf), (fderiv ℝ b (t • x)) (ev i k) * (fderiv ℝ b (t • x)) (ev i k) * Ps x ^ 2
  refine ⟨_,(A.2.add ((continuous_id.const_mul 2).mul B.2)).add ((continuous_pow 2).mul D.2),by simp [z],fun t a=>?_⟩
  --> t a : ℝ
  --> ⊢ HI … (a ^ 2 * (((fun t => ∫ (x : Cf), b (t • x) * b (t • x) * (fderiv ℝ Ps x) (ev i k) ^ 2) + (fun x => 2 * id x) * fun t => ∫ (x : Cf), (fderiv ℝ b (t • x)) (ev i k) * b (t • x) * (Ps x * (fderiv ℝ Ps x) (ev i k))) + (fun a => a ^ 2) * fun t => ∫ (x : Cf), (fderiv ℝ b (t • x)) (ev i k) * (fderiv ℝ b (t • x)) (ev i k) * Ps x ^ 2) t)
  refine ((((HI.mk (A.1 t) rfl).add ((HI.mk (B.1 t) rfl).mul (2*t))).add ((HI.mk (D.1 t) rfl).mul (t^2))).mul (a^2)).c (fun x=>?_) rfl
  --> x : Cf  ⊢ … = a ^ 2 * (… + 2 * t * (… * (Ps x * (fderiv ℝ Ps x) (ev i k))) + t ^ 2 * (… * Ps x ^ 2))
  have H:HasFDerivAt (fun x=>a*(b (t•x)*Ps x)) _ x := (((d.differentiable (by simp) _).hasFDerivAt.comp x ((hasFDerivAt_id x).const_smul t)).mul (Pd.differentiable (by simp) x).hasFDerivAt).const_mul a
  --> H : HasFDerivAt (fun x => a * (b (t • x) * Ps x)) (a • ((b ∘ (t • id)) x • fderiv ℝ Ps x + Ps x • fderiv ℝ b ((t • id) x) ∘SL (t • ContinuousLinearMap.id ℝ Cf))) x
  rw [H.fderiv];simp;/-> ⊢ (a * (b (t • x) * (fderiv ℝ Ps x) (ev i k)) + a * (Ps x * (t * (fderiv ℝ b (t • x)) (ev i k)))) ^ 2 = … -/ ring
 choose e ec e0 eh using T
 --> e : Fin 12 → Fin 3 → ℝ → ℝ;  ec : ∀ (i : Fin 12) (k : Fin 3), Continuous (e i k)
 --> e0 : ∀ (i : Fin 12) (k : Fin 3), e i k 0 = ∫ (x : Cf), (fderiv ℝ Ps x) (ev i k) ^ 2
 --> eh : ∀ (i : Fin 12) (k : Fin 3) (t a : ℝ), HI (fun x => (fderiv ℝ (fun x => a * (b (t • x) * Ps x)) x) (ev i k) ^ 2) (a ^ 2 * e i k t)
 let n (t:ℝ):=∫x,b (t•x)*b (t•x)*Ps x^2
 let E (t:ℝ):=(∑i,∑k,e i k t/2)+∫x,b (t•x)*b (t•x)*(Pot x*Ps x^2)
 have Ec:Continuous E := Continuous.add (by fun_prop) V.2
 have n0:n 0=Nc := by simp [n,z,(PN F).e]
 have E0:E 0=Nc*upp := by simp [E,z,e0,(PE F).e]
 have p:0<Nc := Nat.cast_pos.2 Fintype.card_pos
 have h1:∀ᶠt in 𝓝 0,0<n t := continuousAt_const.eventually_lt N.2.continuousAt (p.trans_eq n0.symm)
 have h2:∀ᶠt in 𝓝 0,E t<n t*u := Ec.continuousAt.eventually_lt (N.2.mul_const u).continuousAt (by change _<n 0*u;rw [n0,E0];/-> ⊢ Nc * upp < Nc * u -/ gcongr)
 obtain ⟨t,⟨h1,h2⟩,h⟩:=(((h1.and h2).filter_mono (nhdsWithin_le_nhds (s:={0}ᶜ))).and self_mem_nhdsWithin).exists
 --> t : ℝ;  h : t ∉ {0};  h1 : 0 < n t;  h2 : E t < n t * u
 obtain ⟨a,ha⟩:∃a:ℝ,a^2=(n t)⁻¹ := ⟨_,sq_sqrt (by positivity)⟩
 refine ⟨fun x=>a*(b (t•x)*Ps x),?_,?_⟩
 --> ⊢ Mol.IsState fun x => a * (b (t • x) * Ps x)
 · refine ⟨by have:=Pd;fun_prop,(s.comp_smul h).mul_right.mul_left,fun i j m o x=>?_,?_⟩
   --> i j : Fin 12;  m : i ≠ j;  o : ↑i < 6 ↔ ↑j < 6;  x : Fin 12 → Space
   --> ⊢ (fun x => a * (b (t • x) * Ps x)) (x ∘ ⇑(Equiv.swap i j)) = -(fun x => a * (b (t • x) * Ps x)) x
   · beta_reduce;rw [Pp i j m o,show b (t•x∘Equiv.swap i j)=b (t•x) from sy (t•x) _];/-> ⊢ a * (b (t • x) * -Ps x) = -(a * (b (t • x) * Ps x)) -/ ring
   --> ⊢ ∫ (x : Fin 12 → Space), (fun x => a * (b (t • x) * Ps x)) x ^ 2 = 1
   · exact (((HI.mk (N.1 t) rfl).mul (a^2)).c (fun x=>by ring) (by rw [ha];exact (inv_mul_cancel₀ h1.ne').symm)).e
 --> ⊢ (Mol.energy fun x => a * (b (t • x) * Ps x)) < u
 rw [en];refine lt_of_eq_of_lt (b:=a^2*E t) ?_ (by rwa [ha,inv_mul_lt_iff₀ h1])
 --> ⊢ ∫ (x : Fin 12 → Space), ∑ i, ∑ k, (fderiv ℝ (fun x => a * (b (t • x) * Ps x)) x) (ev i k) ^ 2 / 2 + Pot x * (a * (b (t • x) * Ps x)) ^ 2 = a ^ 2 * E t
 exact (((hU fun i=>hU fun k=>(eh i k t a).div 2).add ((HI.mk (V.1 t) rfl).mul (a^2))).c (fun x=>by congr 1;ring) (by simp only [E,mul_add,mul_sum,mul_div_assoc])).e
def rho (e:ℝ) (A:ℕ) (x:Space) := √(‖x-X A‖^2+e)
lemma rp {e} (h:0<e) (A x):0<rho e A x := by unfold rho;/-> ⊢ 0 < √(‖x - X A‖ ^ 2 + e) -/ positivity
lemma rg {e} (h:0<e) (A x):‖x-X A‖≤rho e A x := le_sqrt_of_sq_le (by linarith)
lemma Zp (A):0<ZZ A := by unfold ZZ;split_ifs <;> norm_num
def gd (A:ℕ) (r:ℝ) := (ga A+4*gb A*r^3)*gg A r
def Ur (A:ℕ) (r:ℝ) := (gg A r-ZZ A)/r-gd A r/2
lemma gp (F:Facts) {A} (h:A<6) (r):0<gg A r := mul_pos (F.1 A h).1 (exp_pos _)
lemma gmon (F:Facts) {A l r} (h:A<6) (p:0≤l) (k:l≤r):gg A r≤gg A l := by
 obtain ⟨a,b,c,_⟩:=F.1 A h;unfold gg;/-> a : 0 < gc A;  b : 0 < ga A;  c : 0 < gb A;  right✝ : 0 < gm A ∧ 3 ≤ 4 * gb A * gm A ^ 4 ∧ ZZ A ≤ gg A (tt 1)  ⊢ gc A * rexp (-(ga A * r + gb A * r ^ 4)) ≤ gc A * rexp (-(ga A * l + gb A * l ^ 4)) -/ gcongr
lemma farb (F:Facts) {A l r} (h:A<6) (p:0<l) (k:l≤r):far A l≤Ur A r := by
 obtain ⟨a,b,c,d,e,_⟩:=F.1 A h
 --> a : 0 < gc A;  b : 0 < ga A;  c : 0 < gb A;  d : 0 < gm A;  e : 3 ≤ 4 * gb A * gm A ^ 4
 --> right✝ : ZZ A ≤ gg A (tt 1)
 have g:=gp F h r
 --> g : 0 < gg A r
 have r0:=p.trans_le k
 --> r0 : 0 < r
 have z:=Zp A
 --> z : 0 < ZZ A
 have q:gd A r≤(ga A+4*gb A*max l (gm A)^3)*gg A l := by
  have m1:=le_max_left l (gm A);have m2:=le_max_right l (gm A)
  --> m1 : l ≤ max l (gm A);  m2 : gm A ≤ max l (gm A)
  generalize max l (gm A)=m at *
  --> m : ℝ;  m1 : l ≤ m;  m2 : gm A ≤ m  ⊢ gd A r ≤ (ga A + 4 * gb A * m ^ 3) * gg A l
  have m0:=p.trans_le m1
  --> m0 : 0 < m
  rcases le_total r m with o|o
  --> o : r ≤ m
  · unfold gd;gcongr;/-> ⊢ gg A r ≤ gg A l -/ exact gmon F h p.le k
  --> o : m ≤ r
  have e:3≤4*gb A*m^4 := e.trans (by gcongr)
  have u:r^3*gg A r≤ m^3*gg A m := by
   have L:=log_le_sub_one_of_pos (x:=r^4/m^4) (by positivity)
   --> L : log (r ^ 4 / m ^ 4) ≤ r ^ 4 / m ^ 4 - 1
   have w:0≤r^4/m^4-1 := by rw [sub_nonneg,one_le_div (by positivity)];/-> ⊢ m ^ 4 ≤ r ^ 4 -/ gcongr
   have v:=mul_le_mul_of_nonneg_right e w
   --> v : 3 * (r ^ 4 / m ^ 4 - 1) ≤ 4 * gb A * m ^ 4 * (r ^ 4 / m ^ 4 - 1)
   rw [show 4*gb A*m^4*(r^4/m^4-1)=4*gb A*(r^4-m^4) by field_simp] at v
   --> v : 3 * (r ^ 4 / m ^ 4 - 1) ≤ 4 * gb A * (r ^ 4 - m ^ 4)
   rw [log_div (by positivity) (by positivity),log_pow,log_pow] at L
   --> L : ↑4 * log r - ↑4 * log m ≤ r ^ 4 / m ^ 4 - 1
   unfold gg;rw [mul_left_comm,mul_left_comm (m^3),←exp_log (pow_pos r0 3),←exp_log (pow_pos m0 3),←exp_add,←exp_add,log_pow,log_pow]
   --> ⊢ gc A * rexp (↑3 * log r + -(ga A * r + gb A * r ^ 4)) ≤ gc A * rexp (↑3 * log m + -(ga A * m + gb A * m ^ 4))
   gcongr _*exp ?_;push_cast at *;/-> L : 4 * log r - 4 * log m ≤ r ^ 4 / m ^ 4 - 1  ⊢ 3 * log r + -(ga A * r + gb A * r ^ 4) ≤ 3 * log m + -(ga A * m + gb A * m ^ 4) -/ nlinarith [mul_le_mul_of_nonneg_left o b.le]
  have v:=u.trans (mul_le_mul_of_nonneg_left (gmon F h p.le m1) (by positivity))
  --> v : r ^ 3 * gg A r ≤ m ^ 3 * gg A l
  unfold gd;/-> ⊢ (ga A + 4 * gb A * r ^ 3) * gg A r ≤ (ga A + 4 * gb A * m ^ 3) * gg A l -/ linarith [mul_le_mul_of_nonneg_left v c.le,mul_le_mul_of_nonneg_left (gmon F h p.le k) b.le]
 have:ZZ A/r≤ZZ A/l := by gcongr
 unfold far Ur;rw [sub_div];/-> ⊢ -(ZZ A / l) - (ga A + 4 * gb A * max l (gm A) ^ 3) * gg A l / 2 ≤ gg A r / r - ZZ A / r - gd A r / 2 -/ linarith [div_pos g r0]
lemma tn (F:Facts) {k} (h:k<1001):0≤tt k := by
 rcases F.2.1.2 k h with rfl|h;/-> h : 0 < 1001  ⊢ 0 ≤ tt 0 -/ exacts [F.2.1.1.ge,h.le]
lemma ownb (F:Facts) {A k r} (h:A<6) (hk:k<1001) (p:0<r) (l:tt k≤r) (u:r≤tt (k+1)):own A k≤Ur A r := by
 obtain ⟨a,b,c,d,e,z⟩:=F.1 A h
 --> a : 0 < gc A;  b : 0 < ga A;  c : 0 < gb A;  d : 0 < gm A;  e : 3 ≤ 4 * gb A * gm A ^ 4
 --> z : ZZ A ≤ gg A (tt 1)
 have g:=gmon F h p.le u
 --> g : gg A (tt (k + 1)) ≤ gg A r
 have:=gp F h r
 --> this : 0 < gg A r
 have:=p.trans_le u
 --> this : 0 < tt (k + 1)
 apply sub_le_sub
 --> ⊢ (if k = 0 then 0 else min ((gg A (tt (k + 1)) - ZZ A) / tt k) ((gg A (tt (k + 1)) - ZZ A) / tt (k + 1))) ≤ (gg A r - ZZ A) / r
 · split_ifs with o
   --> o : k = 0  ⊢ 0 ≤ (gg A r - ZZ A) / r
   · subst o;/-> hk : 0 < 1001;  l : tt 0 ≤ r;  u : r ≤ tt (0 + 1);  g : gg A (tt (0 + 1)) ≤ gg A r;  this : 0 < tt (0 + 1) -/ exact div_nonneg (sub_nonneg.2 (z.trans g)) p.le
   --> o : ¬k = 0
   --> ⊢ min ((gg A (tt (k + 1)) - ZZ A) / tt k) ((gg A (tt (k + 1)) - ZZ A) / tt (k + 1)) ≤ (gg A r - ZZ A) / r
   have t:=(F.2.1.2 k hk).resolve_left o
   --> t : 0 < tt k
   refine le_trans (b:=(gg A (tt (k+1))-ZZ A)/r) ?_ (by gcongr)
   --> ⊢ … ≤ (gg A (tt (k + 1)) - ZZ A) / r
   generalize gg A (tt (k+1))-ZZ A=w
   --> w : ℝ  ⊢ min (w / tt k) (w / tt (k + 1)) ≤ w / r
   rcases le_total 0 w with s|s
   --> s : 0 ≤ w
   · exact min_le_of_right_le (by gcongr)
   --> s : w ≤ 0
   · exact min_le_of_left_le (mul_le_mul_of_nonpos_left (inv_anti₀ t l) s)
 --> ⊢ gd A r / 2 ≤ (ga A + 4 * gb A * tt (k + 1) ^ 3) * gg A (tt k) / 2
 · unfold gd;gcongr;/-> ⊢ gg A r ≤ gg A (tt k) -/ exact gmon F h (tn F hk) l
def Ut (e x) := (∑A∈range 6,Ur A (rho e A x))-(∑A∈range 6,gg A (rho e A x))^2/2
lemma cell (F:Facts) {e} (h:0<e) (x):∃A k,A<6∧k<1001∧(k<1000→‖x-X A‖≤tt (k+1))∧uu A k≤Ut e x := by
 obtain ⟨A,a,m⟩:=exists_min_image (range 6) (rho e · x) (by simp)
 --> A : ℕ;  a : A ∈ range 6;  m : ∀ x' ∈ range 6, rho e A x ≤ rho e x' x
 simp only [mem_range] at a m
 --> a : A < 6;  m : ∀ x' < 6, rho e A x ≤ rho e x' x
 obtain ⟨k,hk,l,u⟩:∃k,k<1001∧tt k≤rho e A x∧(k<1000→ rho e A x≤tt (k+1)) := by
  obtain ⟨k,b,c⟩:=exists_max_image ((range 1001).filter (tt ·≤rho e A x)) id ⟨0,by simp [F.2.1.1,(rp h A x).le]⟩
  --> k : ℕ;  b : k ∈ {x_1 ∈ range 1001 | tt x_1 ≤ rho e A x}
  --> c : ∀ x' ∈ {x_1 ∈ range 1001 | tt x_1 ≤ rho e A x}, id x' ≤ id k
  simp only [mem_filter,mem_range,id] at b c
  --> b : k < 1001 ∧ tt k ≤ rho e A x;  c : ∀ (x' : ℕ), x' < 1001 ∧ tt x' ≤ rho e A x → x' ≤ k
  exact ⟨k,b.1,b.2,fun o=>le_of_not_ge fun w=>by have:=c (k+1) ⟨by omega,w⟩;/-> o : k < 1000;  w : tt (k + 1) ≤ rho e A x;  this : k + 1 ≤ k  ⊢ False -/ omega⟩
 have L (B) (b:B<6):ll A k B≤rho e B x := by
  unfold ll;split_ifs with o
  --> o : k < 1000  ⊢ max (tt k) (RR A B - tt (k + 1)) ≤ rho e B x
  · refine max_le (l.trans (m B b)) ?_
    --> ⊢ RR A B - tt (k + 1) ≤ rho e B x
    have:=dist_triangle_left (X A) (X B) x
    --> this : dist (X A) (X B) ≤ dist x (X A) + dist x (X B)
    simp only [dist_eq_norm] at this
    --> this : ‖X A - X B‖ ≤ ‖x - X A‖ + ‖x - X B‖
    linarith [RRe A B,rg h A x,rg h B x,u o]
  --> o : ¬k < 1000  ⊢ tt k ≤ rho e B x
  · exact l.trans (m B b)
 refine ⟨A,k,a,hk,fun o=>(rg h A x).trans (u o),sub_le_sub (sum_le_sum fun B b=>?_) ?_⟩
 --> B : ℕ;  b : B ∈ range 6
 --> ⊢ (if B = A ∧ k < 1000 then own A k else far B (ll A k B)) ≤ Ur B (rho e B x)
 · rw [mem_range] at b;split_ifs with o
   --> b : B < 6;  o : B = A ∧ k < 1000  ⊢ own A k ≤ Ur B (rho e B x)
   · rw [o.1];/-> ⊢ own A k ≤ Ur A (rho e A x) -/ exact ownb F a hk (rp h _ _) l (u o.2)
   --> b : B < 6;  o : ¬(B = A ∧ k < 1000)  ⊢ far B (ll A k B) ≤ Ur B (rho e B x)
   · exact farb F b ((F.2.2.1 A a k hk B b).resolve_left o) (L B b)
 --> ⊢ (∑ A ∈ range 6, gg A (rho e A x)) ^ 2 / 2 ≤ (∑ B ∈ range 6, gg B (ll A k B)) ^ 2 / 2
 gcongr with B b
 --> ⊢ 0 ≤ ∑ A ∈ range 6, gg A (rho e A x)
 · exact sum_nonneg fun B b=>(gp F (mem_range.1 b) _).le
 --> B : ℕ;  b : B ∈ range 6  ⊢ gg B (rho e B x) ≤ gg B (ll A k B)
 rw [mem_range] at b
 --> b : B < 6
 exact gmon F b (by have:=tn F hk;unfold ll;split_ifs <;> simp [this]) (L B b)
lemma clas (F:Facts) {e} (h:0<e) (x:Cf) (n:∀i j,i≠j→x i≠x j):low≤(∑i,Ut e (x i))+Rep0 x+nr := by
 choose A k a b c d using fun i=>cell F h (x i)
 --> A k : Fin 12 → ℕ;  a : ∀ (i : Fin 12), A i < 6;  b : ∀ (i : Fin 12), k i < 1001
 --> c : ∀ (i : Fin 12), k i < 1000 → ‖x i - X (A i)‖ ≤ tt (k i + 1)
 --> d : ∀ (i : Fin 12), uu (A i) (k i) ≤ Ut e (x i)
 let f i:=fe (A i) (k i)
 have p (i j):∑l∈range 70,f i l*f j l≤kr (x i) (x j)+if i=j then ∑l∈range 70,f i l^2 else 0 := by
  split_ifs with o
  --> o : i = j  ⊢ ∑ l ∈ range 70, f i l * f j l ≤ kr (x i) (x j) + ∑ l ∈ range 70, f i l ^ 2
  · simp [o,sq,kn]
  --> o : ¬i = j  ⊢ ∑ l ∈ range 70, f i l * f j l ≤ kr (x i) (x j) + 0
  by_cases u:k i<1000;swap;/-> u : ¬k i < 1000 -/ simp [f,fe,u,kn]
  --> u : k i < 1000
  by_cases v:k j<1000;swap;/-> v : ¬k j < 1000 -/ simp [f,fe,v,kn]
  --> v : k j < 1000
  simp only [f,fe,u,v,if_true,add_zero]
  --> ⊢ ∑ x ∈ range 70, ff (A i) (k i) x * ff (A j) (k j) x ≤ kr (x i) (x j)
  refine (F.2.2.2.1 _ u _ v _ (a i) _ (a j)).trans (one_div_le_one_div_of_le (norm_sub_pos_iff.2 (n i j o)) ?_)
  --> ⊢ ‖x i - x j‖ ≤ tt (k i + 1) + tt (k j + 1) + RR (A i) (A j)
  have:=dist_triangle4 (x i) (X (A i)) (X (A j)) (x j)
  --> this : dist (x i) (x j) ≤ dist (x i) (X (A i)) + dist (X (A i)) (X (A j)) + dist (X (A j)) (x j)
  rw [dist_comm (X (A j))] at this;simp only [dist_eq_norm] at this
  --> this : ‖x i - x j‖ ≤ ‖x i - X (A i)‖ + ‖X (A i) - X (A j)‖ + ‖x j - X (A j)‖
  rw [RRe];/-> ⊢ ‖x i - x j‖ ≤ tt (k i + 1) + tt (k j + 1) + ‖X (A i) - X (A j)‖ -/ linarith [c i u,c j v]
 have P:=sum_le_sum (s:=univ) fun i _=>sum_le_sum (s:=univ) fun j _=>p i j
 --> P : ∑ i, ∑ i_1, ∑ l ∈ range 70, f i l * f i_1 l ≤ ∑ i, ∑ i_1, (kr (x i) (x i_1) + if i = i_1 then ∑ l ∈ range 70, f i l ^ 2 else 0)
 have Q:∑i:Fin 12,mu≤∑i,(Ut e (x i)+∑l∈range 70,(mm l*f i l-f i l^2/2)) := sum_le_sum fun i _=>(F.2.2.2.2.1 _ (a i) _ (b i)).trans (add_le_add (d i) le_rfl)
 have S:∑l∈range 70,∑i,mm l*f i l≤∑l∈range 70,(mm l^2/2+(∑i,∑j,f i l*f j l)/2) := sum_le_sum fun l _=>by rw [←sum_mul_sum,←mul_sum];/-> l : ℕ;  x✝ : l ∈ range 70  ⊢ mm l * ∑ i, f i l ≤ mm l ^ 2 / 2 + ((∑ i, f i l) * ∑ j, f j l) / 2 -/ nlinarith only [sq_nonneg (mm l-∑i,f i l)]
 simp only [low,Rep0,sum_add_distrib,sum_sub_distrib,←sum_div,sum_ite_eq,mem_univ,if_true,sum_comm (s:=range 70) (t:=univ),Fin.sum_const,nsmul_eq_mul] at P Q S ⊢
 --> P : … ≤ ∑ x_1, ∑ x_2, kr (x x_1) (x x_2) + ∑ x, ∑ l ∈ range 70, f x l ^ 2
 --> Q : ↑12 * mu ≤ ∑ x_1, Ut e (x x_1) + (∑ x, ∑ x_1 ∈ range 70, mm x_1 * f x x_1 - (∑ i, ∑ i_1 ∈ range 70, f i i_1 ^ 2) / 2)
 --> S : ∑ y, ∑ x ∈ range 70, mm x * f y x ≤ (∑ i ∈ range 70, mm i ^ 2) / 2 + (∑ x, ∑ y, ∑ x_1 ∈ range 70, f x x_1 * f y x_1) / 2
 --> ⊢ 12 * mu - (∑ i ∈ range 70, mm i ^ 2) / 2 + nr ≤ ∑ i, Ut e (x i) + (∑ i, ∑ j, kr (x i) (x j)) / 2 + nr
 push_cast at Q;/-> Q : 12 * mu ≤ … -/ linarith
lemma aen (i j:Fin 12) (n:i≠j):∀ᵐx:Cf,x i≠x j := by
 let L:Cf→ₗ[ℝ]Space := LinearMap.proj (R:=ℝ) (φ:=fun _=>Space) i-LinearMap.proj j
 have:=Measure.addHaar_submodule volume L.ker (fun h=>by
  have:ev i 0∈L.ker := by simp [h]
  simp [L,ev,n.symm] at this)
 exact (measure_eq_zero_iff_ae_notMem.1 this).mono fun x h=>by simpa [L,sub_eq_zero] using h
def Fv (e) (x:Space) (k:Fin 3) := ∑A∈range 6,gg A (rho e A x)/rho e A x*(x k-X A k)
def Dv (e) (x:Space) (k:Fin 3) := ∑A∈range 6,(gg A (rho e A x)/rho e A x-(gd A (rho e A x)+gg A (rho e A x)/rho e A x)*((x k-X A k)^2/rho e A x^2))
lemma Fd {e} (h:0<e) (i k):ContDiff ℝ 1 fun x:Cf=>Fv e (x i) k := by
 unfold Fv gg rho;simp only [nsq];/-> ⊢ ContDiff ℝ 1 fun x => ∑ x_1 ∈ range 6, gc x_1 * rexp (-(ga x_1 * √(∑ x_2, ((x i).ofLp x_2 - (X x_1).ofLp x_2) ^ 2 + e) + gb x_1 * √(∑ x_2, ((x i).ofLp x_2 - (X x_1).ofLp x_2) ^ 2 + e) ^ 4)) / √(∑ x_2, ((x i).ofLp x_2 - (X x_1).ofLp x_2) ^ 2 + e) * ((x i).ofLp k - (X x_1).ofLp k) -/ fun_prop (disch:=intros;positivity)
lemma Ff {e} (h:0<e) (i k x):fderiv ℝ (fun x:Cf=>Fv e (x i) k) x (ev i k)=Dv e (x i) k := by
 refine dl ((Fd h i k).differentiable (by simp) x) (HasDerivAt.fun_sum fun A _=>?_)
 --> A : ℕ;  x✝ : A ∈ range 6
 --> ⊢ HasDerivAt (fun t => gg A (rho e A ((x + t • ev i k) i)) / rho e A ((x + t • ev i k) i) * (((x + t • ev i k) i).ofLp k - (X A).ofLp k)) (gg A (rho e A (x i)) / rho e A (x i) - (gd A (rho e A (x i)) + gg A (rho e A (x i)) / rho e A (x i)) * (((x i).ofLp k - (X A).ofLp k) ^ 2 / rho e A (x i) ^ 2)) 0
 have r:HasDerivAt (fun t:ℝ=>rho e A ((x+t•ev i k) i)) (2*(x i k-X A k)/(2*rho e A (x i))) 0 := (((dn x i k (X A)).add_const e).sqrt (by positivity)).congr_deriv (by simp [rho])
 have l:HasDerivAt (fun t:ℝ=>(x+t•ev i k) i k-X A k) 1 0 := (((hasDerivAt_id' (0:ℝ)).const_add (x i k)).sub_const (X A k)).congr_of_eventuallyEq (.of_forall fun t=>by simp [ev])
 refine (((((r.const_mul (ga A)).fun_add ((r.fun_pow 4).const_mul (gb A))).fun_neg.exp.const_mul (gc A)).fun_div r (rp h _ _).ne').fun_mul l).congr_deriv ?_
 have:=rp h A (x i)
 --> this : 0 < rho e A (x i)  ⊢ (long)
 simp only [zero_smul,add_zero,gd,gg];generalize rexp _=w;norm_num;field_simp;/-> w : ℝ  ⊢ gc A * w * (((x i).ofLp k - (X A).ofLp k) ^ 2 * (rho e A (x i) * (-(gb A * 4 * rho e A (x i) ^ 3) + -ga A) - 1) + rho e A (x i) ^ 2) = gc A * w * (rho e A (x i) ^ 2 - ((x i).ofLp k - (X A).ofLp k) ^ 2 * (rho e A (x i) * (ga A + gb A * 4 * rho e A (x i) ^ 3) + 1)) -/ ring
lemma Fb (F:Facts) {e} (h:0<e) (x):Ut e x+∑A∈range 6,ZZ A*(1/rho e A x)≤∑k,(Dv e x k-Fv e x k^2)/2 := by
 have a:∑k,Fv e x k^2≤(∑A∈range 6,gg A (rho e A x))^2 := by
  have:∑k,Fv e x k^2=‖∑A∈range 6,(gg A (rho e A x)/rho e A x)•(x-X A)‖^2 := by simp [EuclideanSpace.norm_sq_eq,Fv]
  rw [this];gcongr;refine norm_sum_le_of_le _ fun A a=>?_
  --> A : ℕ;  a : A ∈ range 6  ⊢ ‖(gg A (rho e A x) / rho e A x) • (x - X A)‖ ≤ gg A (rho e A x)
  have g:=gp F (mem_range.1 a) (rho e A x);have r:=rp h A x
  --> g : 0 < gg A (rho e A x);  r : 0 < rho e A x
  rw [norm_smul,norm_of_nonneg (by positivity),div_mul_eq_mul_div,div_le_iff₀ r];gcongr;/-> ⊢ ‖x - X A‖ ≤ rho e A x -/ exact rg h A x
 have b:∑A∈range 6,(Ur A (rho e A x)+ZZ A*(1/rho e A x))≤(∑k,Dv e x k)/2 := by
  unfold Dv;rw [sum_comm,sum_div];refine sum_le_sum fun A a=>?_
  --> A : ℕ;  a : A ∈ range 6
  --> ⊢ Ur A (rho e A x) + ZZ A * (1 / rho e A x) ≤ (∑ x_1, (gg A (rho e A x) / rho e A x - (gd A (rho e A x) + gg A (rho e A x) / rho e A x) * ((x.ofLp x_1 - (X A).ofLp x_1) ^ 2 / rho e A x ^ 2))) / 2
  have g:=gp F (mem_range.1 a) (rho e A x);have r:=rp h A x
  --> g : 0 < gg A (rho e A x);  r : 0 < rho e A x
  obtain ⟨_,_,_,_⟩:=F.1 A (mem_range.1 a)
  --> left✝² : 0 < gc A;  left✝¹ : 0 < ga A;  left✝ : 0 < gb A
  --> right✝ : 0 < gm A ∧ 3 ≤ 4 * gb A * gm A ^ 4 ∧ ZZ A ≤ gg A (tt 1)
  rw [sum_sub_distrib,←mul_sum,Fin.sum_const,←sum_div,←nsq,Ur]
  --> ⊢ (gg A (rho e A x) - ZZ A) / rho e A x - gd A (rho e A x) / 2 + ZZ A * (1 / rho e A x) ≤ (3 • (gg A (rho e A x) / rho e A x) - … * (‖x - X A‖ ^ 2 / rho e A x ^ 2)) / 2
  have:=mul_le_of_le_one_right (a:=gd A (rho e A x)+gg A (rho e A x)/rho e A x) (by unfold gd;positivity) (div_le_one_of_le₀ (pow_le_pow_left₀ (norm_nonneg _) (rg h A x) 2) (sq_nonneg _))
  --> this : (gd A (rho e A x) + gg A (rho e A x) / rho e A x) * (‖x - X A‖ ^ 2 / rho e A x ^ 2) ≤ gd A (rho e A x) + gg A (rho e A x) / rho e A x
  simp only [nsmul_eq_mul,sub_div,mul_one_div];push_cast;/-> ⊢ gg A (rho e A x) / rho e A x - ZZ A / rho e A x - gd A (rho e A x) / 2 + ZZ A / rho e A x ≤ 3 * (gg A (rho e A x) / rho e A x) / 2 - … / 2 -/ linarith
 rw [sum_add_distrib] at b;rw [←sum_div,sum_sub_distrib,Ut];/-> b : ∑ x_1 ∈ range 6, Ur x_1 (rho e x_1 x) + ∑ x_1 ∈ range 6, ZZ x_1 * (1 / rho e x_1 x) ≤ (∑ k, Dv e x k) / 2  ⊢ ∑ A ∈ range 6, Ur A (rho e A x) - (∑ A ∈ range 6, gg A (rho e A x)) ^ 2 / 2 + … ≤ (∑ x_1, Dv e x x_1 - ∑ x_1, Fv e x x_1 ^ 2) / 2 -/ linarith
lemma ic {f g:Cf→ℝ} (s:HasCompactSupport f) (c:Continuous g) (h:∀x,f x=0→ g x=0):Integrable g := c.integrable_of_hasCompactSupport (s.mono fun x=>mt (h x))
lemma ibp {f g:Cf→ℝ} (S:Mol.IsState f) (d:ContDiff ℝ 1 g) (v):∃a,0≤a∧HI (fun x=>fderiv ℝ f x v^2/2-(fderiv ℝ g x v-g x^2)/2*f x^2) a := by
 have:=d.continuous;have:=d.continuous_fderiv (by simp);have:=S.1.continuous;have:=S.1.continuous_fderiv (by simp)
 --> this✝² : Continuous g;  this✝¹ : Continuous (fderiv ℝ g);  this✝ : Continuous f
 --> this : Continuous (fderiv ℝ f)
 have D:=S.1.differentiable (by simp)
 --> D : Differentiable ℝ f
 have s:=S.2.1
 --> s : HasCompactSupport f
 have e (x):fderiv ℝ (fun x=>f x^2) x v=2*f x*fderiv ℝ f x v := by rw [((D x).hasFDerivAt.pow 2).fderiv];/-> ⊢ ((2 • f x ^ (2 - 1)) • fderiv ℝ f x) v = 2 * f x * (fderiv ℝ f x) v -/ simp
 have a:Integrable fun x=>fderiv ℝ g x v*f x^2 := ic s (by fun_prop) (by simp +contextual)
 have b:Integrable fun x=>g x*fderiv ℝ (fun x=>f x^2) x v := by simp only [e];/-> ⊢ Integrable (fun x => g x * (2 * f x * (fderiv ℝ f x) v)) volume -/ exact ic s (by fun_prop) (by simp +contextual)
 have E:=integral_mul_fderiv_eq_neg_fderiv_mul_of_integrable a b (ic s (by fun_prop) (by simp +contextual)) (fun x _=>d.differentiable (by simp) x) (fun x _=>(D x).pow 2)
 --> E : ∫ (x : Cf), g x * (fderiv ℝ (fun x => f x ^ 2) x) v = -∫ (x : Cf), (fderiv ℝ g x) v * f x ^ 2
 have c:Integrable fun x=>(fderiv ℝ f x v+g x*f x)^2 := ic ((s.fderiv_apply ℝ v).add (s.mul_left (f:=g))) (by fun_prop) (by simp)
 refine ⟨_,?_,(((HI.mk c rfl).sub ((HI.mk b E).add (HI.mk a rfl))).div 2).c (fun x=>by rw [e];ring) rfl⟩
 --> ⊢ 0 ≤ ((∫ (x : Cf), ((fderiv ℝ f x) v + g x * f x) ^ 2) - ((-∫ (x : Cf), (fderiv ℝ g x) v * f x ^ 2) + ∫ (x : Cf), (fderiv ℝ g x) v * f x ^ 2)) / 2
 rw [neg_add_cancel,sub_zero];/-> ⊢ 0 ≤ (∫ (x : Cf), ((fderiv ℝ f x) v + g x * f x) ^ 2) / 2 -/ positivity
lemma dom {f w:Cf→ℝ} (S:Mol.IsState f) (i:Integrable fun x=>w x*∏l,G 1 0 (x l)):Integrable fun x=>w x*f x^2 := by
 have p (x:Cf):∏l,G 1 0 (x l)≠0 := (prod_pos fun _ _=>exp_pos _).ne'
 have:=S.1.continuous
 --> this : Continuous f
 have c:Continuous fun x=>f x*(f x/∏l,G 1 0 (x l)) := this.mul (this.div (by fun_prop) p)
 obtain ⟨C,h⟩:=c.bounded_above_of_compact_support S.2.1.mul_right
 --> C : ℝ;  h : ∀ (x : Cf), ‖f x * (f x / ∏ l, G 1 0 (x l))‖ ≤ C
 exact (i.mul_bdd c.aestronglyMeasurable (.of_forall h)).congr (.of_forall fun x=>by have:=p x;beta_reduce;/-> x : Cf;  this : ∏ l, G 1 0 (x l) ≠ 0  ⊢ (w x * ∏ l, G 1 0 (x l)) * (f x * (f x / ∏ l, G 1 0 (x l))) = w x * f x ^ 2 -/ field_simp)
lemma lower (F:Facts) {f} (S:Mol.IsState f):low≤Mol.energy f := by
 have c:=S.1.continuous;have:=S.1.continuous_fderiv (by simp)
 --> c : Continuous f;  this : Continuous (fderiv ℝ f)
 have N:HI (fun x=>f x^2) 1 := ⟨ic S.2.1 (by fun_prop) (by simp),S.2.2.2⟩
 have g (_:Fin 12):=G0 one_pos 0
 --> g : ∀ (x : Fin 12), HI (G 1 0) (√(π / 1) ^ 3)
 have V (i A):Integrable fun x:Cf=>kr (x i) (X A)*f x^2 := dom S ((one g i (GK one_pos 0 (X A))).c (fun x=>by rw [←mul_prod_erase univ _ (mem_univ i)];ring) rfl).i
 have W (i j):Integrable fun x:Cf=>kr (x i) (x j)*f x^2 := by
  by_cases n:j=i
  --> n : j = i
  · simp [n,kr]
  --> n : ¬j = i
  exact dom S (two g n ((GW one_pos one_pos 0 0).c (fun z=>by rw [ks]) rfl)).i
 have T (i k):Integrable fun x=>fderiv ℝ f x (ev i k)^2/2 := ic (S.2.1.fderiv_apply ℝ (ev i k)) (by fun_prop) (by simp)
 obtain ⟨b,B⟩:∃b,HI (fun x=>(∑i,∑k,fderiv ℝ f x (ev i k)^2/2)+(Rep0 x+nr)*f x^2) b := ⟨_,((hU fun i=>hU fun k=>HI.mk (T i k) rfl).add ((hU fun i=>(hU fun j=>HI.mk (W i j) rfl).div 2).add (N.mul nr))).c (fun x=>by simp only [Rep0,add_mul,sum_mul,div_mul_eq_mul_div]) rfl⟩
 have H {w:ℕ→Space→ℝ} (h:∀i A,Integrable fun x=>w A (x i)*f x^2):HI (fun x=>(∑i,∑A∈range 6,ZZ A*w A (x i))*f x^2) (∑i,∑A∈range 6,ZZ A*∫x,w A (x i)*f x^2) := (hU fun i=>hS (range 6) fun A _=>(HI.mk (h i A) rfl).mul (ZZ A)).c (fun x=>by simp only [sum_mul,mul_assoc]) rfl
 have I {e} (h:0<e) (i A):Integrable fun x=>1/rho e A (x i)*f x^2 := ic S.2.1 (by unfold rho;fun_prop (disch:=intros;positivity)) (by simp +contextual)
 have pos:∀ᶠe:ℝ in 𝓝[>]0,0<e := self_mem_nhdsWithin
 have L (i A):Tendsto (fun e=>∫x,1/rho e A (x i)*f x^2) (𝓝[>]0) (𝓝 (∫x,kr (x i) (X A)*f x^2)) := by
  have n:∀ᵐx:Cf,x i≠X A := Measure.ae_eval_ne (fun _:Fin 12=>(volume:Measure Space)) i (X A)
  refine tendsto_integral_filter_of_dominated_convergence _ (pos.mono fun e h=>(I h i A).1) (pos.mono fun e h=>n.mono fun x n=>?_) (V i A) (n.mono fun x n=>?_)
  --> e : ℝ;  h : 0 < e;  x : Cf;  n : x i ≠ X A
  --> ⊢ ‖1 / rho e A (x i) * f x ^ 2‖ ≤ kr (x i) (X A) * f x ^ 2
  · have:=rp h A (x i)
    --> this : 0 < rho e A (x i)
    rw [norm_of_nonneg (by positivity)];/-> ⊢ 1 / rho e A (x i) * f x ^ 2 ≤ kr (x i) (X A) * f x ^ 2 -/ exact mul_le_mul_of_nonneg_right (one_div_le_one_div_of_le (norm_sub_pos_iff.2 n) (rg h _ _)) (sq_nonneg _)
  --> x : Cf;  n : x i ≠ X A
  --> ⊢ Tendsto (fun n => 1 / rho n A (x i) * f x ^ 2) (𝓝[>] 0) (𝓝 (kr (x i) (X A) * f x ^ 2))
  · exact ((tendsto_const_nhds.div (Continuous.tendsto' (f:=fun e=>rho e A (x i)) (by unfold rho;fun_prop) 0 _ (by simp [rho])) (norm_sub_pos_iff.2 n).ne').mul_const _).mono_left nhdsWithin_le_nhds
 have E:Mol.energy f=b-∑i,∑A∈range 6,ZZ A*∫x,kr (x i) (X A)*f x^2 := (en f).trans ((B.sub (H (w:=fun A x=>kr x (X A)) V)).c (fun x=>by unfold Pot;ring) rfl).e
 rw [E]
 --> ⊢ low ≤ b - ∑ i, ∑ A ∈ range 6, ZZ A * ∫ (x : Fin 12 → Space), kr (x i) (X A) * f x ^ 2
 refine ge_of_tendsto ((tendsto_finset_sum _ fun i _=>tendsto_finset_sum _ fun A _=>(L i A).const_mul (ZZ A)).const_sub b) (pos.mono fun e h=>?_)
 --> e : ℝ;  h : 0 < e
 --> ⊢ low ≤ b - ∑ c, ∑ c_1 ∈ range 6, ZZ c_1 * ∫ (x : Fin 12 → Space), 1 / rho e c_1 (x c) * f x ^ 2
 choose a p q using fun i k=>ibp S (Fd h i k) (ev i k)
 --> a : Fin 12 → Fin 3 → ℝ;  p : ∀ (i : Fin 12) (k : Fin 3), 0 ≤ a i k
 --> q : ∀ (i : Fin 12) (k : Fin 3), HI (fun x => (fderiv ℝ f x) (ev i k) ^ 2 / 2 - ((fderiv ℝ (fun x => Fv e (x i) k) x) (ev i k) - Fv e (x i) k ^ 2) / 2 * f x ^ 2) (a i k)
 have P:=(hU fun i=>hU (q i)).add (N.mul low)
 --> P : HI (fun x => ∑ i, ∑ i_1, ((fderiv ℝ f x) (ev i i_1) ^ 2 / 2 - ((fderiv ℝ (fun x => Fv e (x i) i_1) x) (ev i i_1) - Fv e (x i) i_1 ^ 2) / 2 * f x ^ 2) + low * f x ^ 2) (∑ i, ∑ i_1, a i i_1 + low * 1)
 have Q:=B.sub (H (w:=fun A x=>1/rho e A x) (I h))
 --> Q : HI (fun x => ∑ i, ∑ k, (fderiv ℝ f x) (ev i k) ^ 2 / 2 + (Rep0 x + nr) * f x ^ 2 - (∑ i, ∑ A ∈ range 6, ZZ A * (1 / rho e A (x i))) * f x ^ 2) (b - ∑ i, ∑ A ∈ range 6, ZZ A * ∫ (x : Fin 12 → Space), 1 / rho e A (x i) * f x ^ 2)
 have n:∀ᵐx:Cf,∀i j,i≠j→x i≠x j := by simpa only [ae_all_iff] using aen
 have M:=integral_mono_ae P.i Q.i (n.mono fun x n=>by
  --> x : Cf;  n : ∀ (i j : Fin 12), i ≠ j → x i ≠ x j
  --> ⊢ (fun x => ∑ i, ∑ i_1, ((fderiv ℝ f x) (ev i i_1) ^ 2 / 2 - ((fderiv ℝ (fun x => Fv e (x i) i_1) x) (ev i i_1) - Fv e (x i) i_1 ^ 2) / 2 * f x ^ 2) + low * f x ^ 2) x ≤ (fun x => ∑ i, ∑ k, (fderiv ℝ f x) (ev i k) ^ 2 / 2 + (Rep0 x + nr) * f x ^ 2 - (∑ i, ∑ A ∈ range 6, ZZ A * (1 / rho e A (x i))) * f x ^ 2) x
  have u:=sum_le_sum (s:=univ) fun i _=>Fb F h (x i)
  --> u : ∑ i, (Ut e (x i) + ∑ A ∈ range 6, ZZ A * (1 / rho e A (x i))) ≤ ∑ i, ∑ k, (Dv e (x i) k - Fv e (x i) k ^ 2) / 2
  rw [sum_add_distrib] at u
  --> u : ∑ x_1, Ut e (x x_1) + ∑ x_1, ∑ A ∈ range 6, ZZ A * (1 / rho e A (x x_1)) ≤ …
  simp only [Ff h,sum_sub_distrib,←sum_mul]
  --> ⊢ ∑ x_1, ∑ x_2, (fderiv ℝ f x) (ev x_1 x_2) ^ 2 / 2 - (∑ i, ∑ i_1, (Dv e (x i) i_1 - Fv e (x i) i_1 ^ 2) / 2) * f x ^ 2 + low * f x ^ 2 ≤ …
  linarith [mul_le_mul_of_nonneg_right (add_le_add u (clas F h x n)) (sq_nonneg (f x))])
 --> M : ∫ (x : Cf), ∑ i, ∑ i_1, ((fderiv ℝ f x) (ev i i_1) ^ 2 / 2 - ((fderiv ℝ (fun x => Fv e (x i) i_1) x) (ev i i_1) - Fv e (x i) i_1 ^ 2) / 2 * f x ^ 2) + low * f x ^ 2 ≤ ∫ (x : Cf), ∑ i, ∑ k, (fderiv ℝ f x) (ev i k) ^ 2 / 2 + (Rep0 x + nr) * f x ^ 2 - (∑ i, ∑ A ∈ range 6, ZZ A * (1 / rho e A (x i))) * f x ^ 2
 rw [P.e,Q.e] at M
 --> M : ∑ i, ∑ i_1, a i i_1 + low * 1 ≤ b - ∑ i, ∑ A ∈ range 6, ZZ A * ∫ (x : Fin 12 → Space), 1 / rho e A (x i) * f x ^ 2
 have:0≤∑i,∑k,a i k := sum_nonneg fun i _=>sum_nonneg fun k _=>p i k
 linarith
lemma fin (F:Facts) {l u} (h:l≤low∧upp<u):Claim l∧¬Claim u := by
 obtain ⟨f,s,e⟩:=upper F h.2
 --> f : (Fin 12 → Space) → ℝ;  s : Mol.IsState f;  e : Mol.energy f < u
 have b:∀y∈Mol.energy '' {f|Mol.IsState f},l≤y := by rintro _ ⟨g,s,rfl⟩;/-> g : (Fin 12 → Space) → ℝ;  s : g ∈ {f | Mol.IsState f}  ⊢ l ≤ Mol.energy g -/ exact h.1.trans (lower F s)
 exact ⟨le_csInf ⟨_,f,s,rfl⟩ b,not_le.2 ((csInf_le ⟨l,b⟩ ⟨f,s,rfl⟩).trans_lt e)⟩
theorem main : Facts → Claim (-45.4692) ∧ ¬Claim (-24.0068) :=
 fun F=>fin F F.2.2.2.2.2.2.2.1
```
